# The screening coefficient of silicon-like ions: bounds proved in Lean

## Problem

I want a rigorous lower bound on the coefficient E₁ in the ground-state energy of highly charged silicon-like ions. With 14 electrons and a large nuclear charge Z, that energy is −(20/9)Z² + E₁Z, plus terms that stay bounded. E₁ measures how much the electrons screen the nucleus from one another, and ions of this kind, such as Fe¹²⁺, are prominent in the spectrum of the solar corona. I want one proof that the energy is at least −(20/9)Z² + bound × Z for every large enough Z. The Hamiltonian is the nonrelativistic Coulomb one, with a fixed point nucleus. The known value, from my own calculation in perturbation theory, is 12.7532516 hartree.

## Result

The exact value is 12.75325159676335739442169856547822914458214600585593166712757439239578133414697… The proved lower and upper bounds agree to 999998 decimal places. The bounds differ by 7.8e-1000002 of the upper one. The known value quoted above is only approximate.

## The claim in Lean 4

```lean
import Mathlib

open MeasureTheory

abbrev Space := EuclideanSpace ℝ (Fin 3)

/-- The Coulomb energy of electrons at `x`, among nuclei given as (charge, position). -/
noncomputable def potential {N : ℕ} (nuclei : List (ℝ × Space)) (x : Fin N → Space) : ℝ :=
  ∑ i, ((∑ j ∈ Finset.Iio i, 1 / ‖x i - x j‖) - (nuclei.map fun n => n.1 / ‖x i - n.2‖).sum)

noncomputable def kinetic {N : ℕ} (ψ : (Fin N → Space) → ℝ) (x : Fin N → Space) : ℝ :=
  ∑ i, ∑ k, fderiv ℝ ψ x (Pi.single i (EuclideanSpace.single k 1)) ^ 2 / 2

/-- Every state of `N` electrons, of which the first `up` have spin up, has energy at least `E`. -/
def EnergyAtLeast (N up : ℕ) (nuclei : List (ℝ × Space)) (E : ℝ) : Prop :=
  ∀ ψ : (Fin N → Space) → ℝ, ContDiff ℝ (⊤ : ℕ∞) ψ → HasCompactSupport ψ →
    (∀ i j : Fin N, i ≠ j → (i.val < up ↔ j.val < up) → ∀ x, ψ (x ∘ Equiv.swap i j) = -ψ x) →
    E * ∫ x, ψ x ^ 2 ≤ ∫ x, (kinetic ψ x + potential nuclei x * ψ x ^ 2)

/-- The number of electrons. -/
abbrev electrons : ℕ := 14

/-- Without their repulsion, the electrons' lowest energy would be `E₀ * Z ^ 2`: ten fill the first
two shells of hydrogen, and the rest are in the third. -/
noncomputable def E₀ : ℝ := -(2 + ((electrons : ℝ) - 10) / 18)

/-- For every large enough nuclear charge `Z`, the repulsion raises the energy by at least `bound * Z`. -/
def Claim (bound : ℝ) : Prop :=
  ∀ᶠ Z : ℝ in Filter.atTop,
    EnergyAtLeast electrons ((electrons + 1) / 2) [(Z, !₂[0, 0, 0])] (E₀ * Z ^ 2 + bound * Z)
```

## Numerical facts

These assertions were checked in ball arithmetic. The proof assumes them, as the proposition `Facts` about exact real numbers, with their definitions in the namespace `Numerics`. A body of `...` stands for an array in the certificate.

```python
bits = 2048

# The nuclear charge is scaled to 6 and all denominators are cleared, so that the matrix of the
# repulsion is computed with no rounding at all, and identities can be asserted exactly.

# ---- The instance: electrons of each spin, and the secular equation ----
# E1 = (shift - t) / (6 unit), where t > 0 solves  sum(coef(k) t^(k+1) for k < degree) = target.
def ne(s: Nat) -> Nat:
    return 7 if s == 0 else 7

unit = real(122472000000000000)
shift = real(9371528206368823296)
target = real(956057415563671818942277…(275 characters))
degree = 16
nv = 3  # The orbital degeneracy of the ground term, or 0 if the secular equation isn't used.

def coef(k: Nat) -> Real:
    return ((((real(309536324382681516115131…(262 characters)) if k < 1 else
        real(187899337802492827373288…(246 characters))) if k < 2 else
        (real(524336147324300417261356…(229 characters)) if k < 3 else
        real(892952362231448977106030…(212 characters)))) if k < 4 else
        ((real(103833410745519390254387…(196 characters)) if k < 5 else
        real(873573724616975050774110…(178 characters))) if k < 6 else
        (real(549539066569368736207924…(161 characters)) if k < 7 else
        real(263306111386584254992799…(144 characters))))) if k < 8 else
        (((real(969171204395030929209452…(126 characters)) if k < 9 else
        real(274135627981423881255047…(109 characters))) if k < 10 else
        (real(5912020141597994686488166242552009319859210581721635240921142308990858313310818251803428601) if k < 11 else
        real(9549296940494522768724218005924940362988169920205261415274682555178776813))) if k < 12 else
        ((real(11185731332730938764756851073333381907764915064022491310) if k < 13 else
        real(8972559119750966653742909919110969910)) if k < 14 else
        (real(4408003928525343573) if k < 15 else
        real(1)))))

# ---- The 14 orbitals: 1s, 2s, 2p (3), 3s, 3p (3), 3d (5) ----
# Orbital a is the sum over t < nt(a) of  cf * prod((x_k / r)^pw) * r^pn * exp(-al r).
def nt(a: Nat) -> Nat:
    return 3 if a == 5 or a == 13 else 2 if a == 1 or a == 12 or (6 <= a and a <= 8) else 1

def al(a: Nat) -> Nat:
    return 6 if a == 0 else 3 if a < 5 else 2

def pw(a: Nat, t: Nat, k: Nat) -> Nat:
    return (1 if a == 2 + k or a == 6 + k else 0) if a < 9 else (0 if a == 9 + k else 1) if a < 12 else (2 if t == k else 0)

def pn(a: Nat, t: Nat) -> Nat:
    return pw(a, t, 0) + pw(a, t, 1) + pw(a, t, 2) + (t if a < 9 else 0)

def cf(a: Nat, t: Nat) -> Real:
    return (3 if t == 0 else -12 if t == 1 else 8) if a == 5 else 1 if t == 0 else -3 if a == 1 else (1 if t == 1 else -2) if a == 13 else -1

# ---- Overlap and Coulomb integrals, times powers of `big` ----
big = real(12252240) ** 11

@table(16)
def df(k: Nat) -> Real:
    return 1 if k == 0 else 0 if k == 1 else (real(k) - 1) * df(k - 2)

@table(48)
def dd(k: Nat) -> Real:
    return 1 if k < 2 else (real(k) + 1) * dd(k - 2)

@table(12, 12, 12)
def angm(a: Nat, b: Nat, c: Nat) -> Real:
    return big * (df(a) * df(b) * df(c)) / dd(a + b + c)

def gam(n: Nat, u: Nat) -> Real:
    return big * factorial(n) / real(u) ** (n + 1)

@table(5, 13, 5, 13)
def rad(n: Nat, u: Nat, m: Nat, v: Nat) -> Real:
    return gam(m + 2, v) * gam(n + 1, u) - sum(choose(m + 1, i) * gam(m + 1 - i + 1, v) * gam(n + i + 1, u + v) for i in range(m + 2))

def kd(i: Nat, j: Nat) -> Nat:
    return 1 if i == j else 0

# Integration by parts moves the angular factors of the second density to the first one.
def cou(f: Nat, a0: Nat, a1: Nat, a2: Nat, n: Nat, u: Nat, b0: Nat, b1: Nat, b2: Nat, m: Nat, v: Nat) -> Real:
    k = 0 if 0 < b0 else 1 if 0 < b1 else 2
    e0 = kd(k, 0)
    e1 = kd(k, 1)
    e2 = kd(k, 2)
    c0 = b0 - e0
    c1 = b1 - e1
    c2 = b2 - e2
    ak = a0 * e0 + a1 * e1 + a2 * e2
    ck = c0 * e0 + c1 * e1 + c2 * e2
    return 0 if f == 0 else angm(a0, a1, a2) * rad(n, u, m, v) if b0 + b1 + b2 == 0 else (
        (0 if ak == 0 else ak * cou(f - 1, a0 - e0, a1 - e1, a2 - e2, n - 1, u, c0, c1, c2, m, v))
        + (real(n) - (a0 + a1 + a2)) * cou(f - 1, a0 + e0, a1 + e1, a2 + e2, n - 1, u, c0, c1, c2, m, v)
        - u * cou(f - 1, a0 + e0, a1 + e1, a2 + e2, n, u, c0, c1, c2, m, v)
        + (0 if ck == 0 else ck * cou(f - 1, a0, a1, a2, n, u, c0 - e0, c1 - e1, c2 - e2, m - 1, v))
        + (0 if m == c0 + c1 + c2 else (real(m) - (c0 + c1 + c2)) * cou(f - 1, a0, a1, a2, n, u, b0, b1, b2, m - 1, v))) / v

def cous(a0: Nat, a1: Nat, a2: Nat, n: Nat, u: Nat, b0: Nat, b1: Nat, b2: Nat, m: Nat, v: Nat) -> Real:
    return cou(2 * m + 1, a0, a1, a2, n, u, b0, b1, b2, m, v) if b0 + b1 + b2 <= a0 + a1 + a2 else cou(2 * n + 1, b0, b1, b2, m, v, a0, a1, a2, n, u)

@table(14, 14)
def ovl(a: Nat, b: Nat) -> Real:
    return sum(cf(a, s) * cf(b, t) * (angm(pw(a, s, 0) + pw(b, t, 0), pw(a, s, 1) + pw(b, t, 1), pw(a, s, 2) + pw(b, t, 2))
        * gam(pn(a, s) + pn(b, t) + 2, al(a) + al(b))) for s in range(nt(a)) for t in range(nt(b)))

assert all((0 < ovl(a, b) if a == b else ovl(a, b) == 0) for a in range(14) for b in range(14))

def eri(a: Nat, b: Nat, c: Nat, d: Nat) -> Real:
    return sum(cf(a, s) * cf(b, t) * sum(cf(c, x) * cf(d, y) * cous(
        pw(a, s, 0) + pw(b, t, 0), pw(a, s, 1) + pw(b, t, 1), pw(a, s, 2) + pw(b, t, 2), pn(a, s) + pn(b, t), al(a) + al(b),
        pw(c, x, 0) + pw(d, y, 0), pw(c, x, 1) + pw(d, y, 1), pw(c, x, 2) + pw(d, y, 2), pn(c, x) + pn(d, y), al(c) + al(d))
        for x in range(nt(c)) for y in range(nt(d))) for s in range(nt(a)) for t in range(nt(b)))

# unit * (ab|cd) / (<a|a> <c|c>)
@table(14, 14, 14, 14)
def gg(a: Nat, b: Nat, c: Nat, d: Nat) -> Real:
    return unit * big * eri(a, b, c, d) / (ovl(a, a) * ovl(c, c))

# ---- Strings: the ways to put the electrons of spin s in the orbitals, with the core full ----
def ns(s: Nat) -> Nat: ...
def st(s: Nat, I: Nat, i: Nat) -> Nat: ...
def idx(s: Nat, m: Nat) -> Nat: ...

most = max(ns(0), ns(1))

def bit(m: Nat, a: Nat) -> Nat:
    return m // 2 ** a % 2

@table(2, most, 14)
def occ(s: Nat, I: Nat, a: Nat) -> Nat:
    return sum(kd(st(s, I, i), a) for i in range(ne(s)))

@table(2, most)
def vd(s: Nat, I: Nat) -> Real:
    return prod(real(st(s, I, k)) - st(s, I, l) for k in range(ne(s)) for l in range(k))

assert all(vd(s, I) != 0 and all(st(s, I, i) < 14 for i in range(ne(s))) and all(st(s, I, i) == i for i in range(5))
    and all(I == J or prod(occ(s, J, st(s, I, k)) for k in range(ne(s))) == 0 for J in range(ns(s)))
    for s in range(2) for I in range(ns(s)))

assert all(prod(bit(m, a) for a in range(5)) == 0 or sum(bit(m, a) for a in range(14)) != ne(s)
    or (idx(s, m) < ns(s) and all(bit(m, st(s, idx(s, m), i)) == 1 for i in range(ne(s))))
    for s in range(2) for m in range(16384))

# String I with orbital a in place i and b in place j, and its sign as a permutation of string J.
def put(s: Nat, I: Nat, i: Nat, a: Nat, j: Nat, b: Nat, k: Nat) -> Nat:
    return b if k == j else a if k == i else st(s, I, k)

def sg(s: Nat, I: Nat, J: Nat, i: Nat, a: Nat, j: Nat, b: Nat) -> Real:
    return 0 if prod(occ(s, J, put(s, I, i, a, j, b, k)) for k in range(ne(s))) == 0 else prod(
        real(put(s, I, i, a, j, b, k)) - put(s, I, i, a, j, b, l) for k in range(ne(s)) for l in range(k)) / vd(s, J)

@table(2, most, most, ne(0), 14)
def one(s: Nat, I: Nat, J: Nat, i: Nat, a: Nat) -> Real:
    return sg(s, I, J, i, a, i, a)

@table(2, most, most)
def con(s: Nat, I: Nat, J: Nat) -> Nat:
    return sum(0 if one(s, I, J, i, a) == 0 else 1 for i in range(ne(s)) for a in range(14))

@table(2, most, most)
def same(s: Nat, I: Nat, J: Nat) -> Real:
    return sum(gg(st(s, I, i), a, st(s, I, j), b) * sg(s, I, J, i, a, j, b)
        for i in range(ne(s)) for j in range(i) for a in range(14) for b in range(14))

@table(ns(0), ns(0), 14, 14)
def half(I: Nat, J: Nat, c: Nat, a: Nat) -> Real:
    return sum(gg(c, a, st(0, I, j), b) * one(0, I, J, j, b) for j in range(ne(0)) for b in range(14))

# ---- The repulsion between the determinants (I, K) and (J, L) ----
def ham(I: Nat, K: Nat, J: Nat, L: Nat) -> Real:
    return (same(0, I, J) if K == L else 0) + (same(1, K, L) if I == J else 0) + (0 if con(0, I, J) == 0 or con(1, K, L) == 0 else
        sum(half(I, J, st(1, K, i), a) * one(1, K, L, i, a) for i in range(ne(1)) for a in range(14)))

dim = ns(0) * ns(1)

def A(p: Nat, q: Nat) -> Real:
    return (shift if p == q else 0) - ham(p // ns(1), p % ns(1), q // ns(1), q % ns(1))

# The determinants' squared norms, up to a common factor.
def wt(s: Nat, I: Nat) -> Real:
    return prod(248832 * ovl(st(s, I, i), st(s, I, i)) / big ** 2 for i in range(ne(s)))

@table(dim)
def w(p: Nat) -> Real:
    return wt(0, p // ns(1)) * wt(1, p % ns(1))

# A is symmetric for the weights w, and nb lists the nonzero entries of each row.
def nn(p: Nat) -> Nat: ...
def nb(p: Nat, k: Nat) -> Nat: ...
def wide() -> Nat: ...

assert all(A(p, q) == 0 or (sum(kd(nb(p, k), q) for k in range(nn(p))) == 1 and w(p) * A(p, q) == w(q) * A(q, p))
    for p in range(dim) for q in range(dim))
assert all(nn(p) <= 343 and all(nb(p, k) < dim for k in range(nn(p))) for p in range(dim))

@table(dim, wide())
def As(p: Nat, k: Nat) -> Real:
    return A(p, nb(p, k))

# ---- The secular polynomial annihilates one vector for each member of the ground multiplet ----
def vec(j: Nat, p: Nat) -> Real: ...

# A^d vec. The sum over k < nn(p) goes in sevens, since a longer loop would start threads for every entry.
@table(nv, degree + 1, dim)
def kry(j: Nat, d: Nat, p: Nat) -> Real:
    return vec(j, p) if d == 0 else sum(As(p, 49 * a + (7 * b + c)) * kry(j, d - 1, nb(p, 49 * a + (7 * b + c)))
        for a in range(7) for b in range(7) for c in range(min(7, min(49, nn(p) - 49 * a) - 7 * b)))

assert all(sum(coef(k) * kry(j, k + 1, p) for k in range(degree)) == target * kry(j, 0, p) for p in range(dim) for j in range(nv))
assert nv == 0 or 0 < sum(w(p) * kry(0, 0, p) * kry(0, 1, p) for p in range(dim))

# ---- Orthogonally to those vectors, A is negative: a rough Cholesky factor leaves a dominant diagonal ----
def sc(p: Nat) -> Real: ...
def lift(j: Nat) -> Real: ...
def blk(p: Nat) -> Nat: ...
def cols() -> Nat: ...
def off() -> Nat: ...
def fac(p: Nat, k: Nat) -> Nat: ...

@table(dim)
def tot(p: Nat) -> Nat:
    return sum(fac(p, k) for k in range(cols()))

@table(dim)
def sw(p: Nat) -> Real:
    return sc(p) * w(p)

@table(dim, nv)
def yy(p: Nat, j: Nat) -> Real:
    return lift(j) * sw(p) * kry(j, 0, p)

def gram(p: Nat, q: Nat) -> Real:
    return real(sum(fac(p, k) * fac(q, k) for k in range(cols())) + cols() * off() * off()) - off() * (tot(p) + tot(q)) if blk(p) == blk(q) else 0

def res(p: Nat, q: Nat) -> Real:
    return sum(yy(p, j) * yy(q, j) for j in range(nv)) - sw(p) * A(p, q) * sc(q) - gram(p, q)

assert all(0 < sc(p) and sum(abs(res(p, q)) for q in range(dim)) <= 2 * res(p, p) for p in range(dim))
```

The certificate's arrays, by value or by size: ns = [36, 36]; st: 2 × 36 × 7; idx: 2 × 16384; nn: 1296; nb: 1296 × 51; wide = 51; vec: 3 × 1296; sc: 1296; lift = [6.978898733954427e-18, 6.979291734808456e-18, 6.979291734808456e-18]; blk: 1296; cols = 168; off = 137; fac: 1296 × 168.

## Proof

Comments that start with `-->` or `/->` are Lean's own output: what is new in the first goal and its hypotheses before the next tactic, apart from very long entries. In them, … is a subterm that hasn't changed since that goal or hypothesis was last shown.

```lean
/-! Bounded integrable functions, Coulomb singularities, and integration by parts. -/
noncomputable section
namespace Ion
open MeasureTheory Filter Topology Finset

/-- Measurable, bounded and integrable. -/
@[fun_prop] structure Nice {X : Type} [MeasureSpace X] (f : X → ℝ) : Prop where
  meas : Measurable f
  bdd : ∃ C, ∀ x, |f x| ≤ C
  int : Integrable f

section
variable {X : Type} [MeasureSpace X] {f g : X → ℝ}

@[fun_prop] lemma Nice.zero : Nice (fun _ : X => (0 : ℝ)) :=
  ⟨measurable_const, ⟨0, by simp⟩, integrable_zero _ _ _⟩
@[fun_prop] lemma Nice.add (hf : Nice f) (hg : Nice g) : Nice (fun x => f x + g x) := by
  obtain ⟨C, h⟩ := hf.bdd; obtain ⟨D, k⟩ := hg.bdd
  --> C : ℝ;  h : ∀ (x : X), |f x| ≤ C;  D : ℝ;  k : ∀ (x : X), |g x| ≤ D
  exact ⟨hf.meas.add hg.meas, ⟨C + D, fun x => (abs_add_le _ _).trans (add_le_add (h x) (k x))⟩,
    hf.int.add hg.int⟩
lemma Nice.mul_int (hf : Nice f) (hg : Integrable g) : Integrable (fun x => f x * g x) := by
  obtain ⟨C, h⟩ := hf.bdd
  --> C : ℝ;  h : ∀ (x : X), |f x| ≤ C
  exact hg.bdd_mul hf.meas.aestronglyMeasurable (ae_of_all _ h)
lemma Nice.bdd_mul (hg : Nice g) (hf : Measurable f) (C : ℝ) (h : ∀ x, |f x| ≤ C) :
    Nice (fun x => f x * g x) := by
  obtain ⟨D, k⟩ := hg.bdd
  --> D : ℝ;  k : ∀ (x : X), |g x| ≤ D
  refine ⟨hf.mul hg.meas, ⟨C * D, fun x => ?_⟩, hg.int.bdd_mul hf.aestronglyMeasurable (ae_of_all _ h)⟩
  --> x : X  ⊢ |f x * g x| ≤ C * D
  rw [abs_mul]; /-> ⊢ |f x| * |g x| ≤ C * D -/ exact mul_le_mul (h x) (k x) (abs_nonneg _) ((abs_nonneg _).trans (h x))
@[fun_prop] lemma Nice.const_mul (c : ℝ) (hg : Nice g) : Nice (fun x => c * g x) :=
  hg.bdd_mul measurable_const |c| fun _ => le_rfl
@[fun_prop] lemma Nice.mul_const (c : ℝ) (hg : Nice g) : Nice (fun x => g x * c) := by
  simpa only [mul_comm] using hg.const_mul c
@[fun_prop] lemma Nice.div_const (c : ℝ) (hg : Nice g) : Nice (fun x => g x / c) := hg.mul_const c⁻¹
@[fun_prop] lemma Nice.mul (hf : Nice f) (hg : Nice g) : Nice (fun x => f x * g x) := by
  obtain ⟨C, h⟩ := hf.bdd; /-> C : ℝ;  h : ∀ (x : X), |f x| ≤ C -/ exact hg.bdd_mul hf.meas C h
@[fun_prop] lemma Nice.sq (hf : Nice f) : Nice (fun x => f x ^ 2) := by
  simpa only [pow_two] using hf.mul hf
@[fun_prop] lemma Nice.neg (hf : Nice f) : Nice (fun x => -f x) := by simpa using hf.const_mul (-1)
@[fun_prop] lemma Nice.sub (hf : Nice f) (hg : Nice g) : Nice (fun x => f x - g x) := hf.add hg.neg
@[fun_prop] lemma Nice.abs (hf : Nice f) : Nice (fun x => |f x|) :=
  ⟨hf.meas.abs, by simpa using hf.bdd, hf.int.abs⟩
@[fun_prop] lemma Nice.sum {ι : Type} (s : Finset ι) {f : ι → X → ℝ} (h : ∀ i, Nice (f i)) :
    Nice (fun x => ∑ i ∈ s, f i x) := …  -- left out, as it's much like another proof

lemma Nice.of_cont [TopologicalSpace X] [OpensMeasurableSpace X]
    [IsFiniteMeasureOnCompacts (volume : Measure X)] (h : Continuous f) (hc : HasCompactSupport f) :
    Nice f :=
  ⟨h.measurable, h.bounded_above_of_compact_support hc, h.integrable_of_hasCompactSupport hc⟩

lemma int_sum {ι : Type} (s : Finset ι) {f : ι → X → ℝ} (h : ∀ i, Nice (f i)) :
    ∫ x, ∑ i ∈ s, f i x = ∑ i ∈ s, ∫ x, f i x := integral_finsetSum _ fun i _ => (h i).int
lemma int_add (hf : Nice f) (hg : Nice g) : ∫ x, (f x + g x) = (∫ x, f x) + ∫ x, g x :=
  integral_add hf.int hg.int
lemma int_sub (hf : Nice f) (hg : Nice g) : ∫ x, (f x - g x) = (∫ x, f x) - ∫ x, g x :=
  integral_sub hf.int hg.int

variable (X) in
def NF : Submodule ℝ (X → ℝ) where
  carrier := {f | Nice f}
  add_mem' := Nice.add
  zero_mem' := Nice.zero
  smul_mem' c _ h := Nice.const_mul c h

lemma nf (f : NF X) : Nice f.1 := f.2

/-- The inner product with weight `1 / w`. -/
def wip (w : X → ℝ) (hw : ∀ f : X → ℝ, Nice f → Integrable (fun x => f x / w x)) :
    NF X →ₗ[ℝ] NF X →ₗ[ℝ] ℝ :=
  LinearMap.mk₂ ℝ (fun f g => ∫ x, f.1 x * g.1 x / w x)
    (fun f f' g => by
      --> ⊢ ∫ (x : X), ↑(f + f') x * ↑g x / w x = (∫ (x : X), ↑f x * ↑g x / w x) + ∫ (x : X), ↑f' x * ↑g x / w x
      rw [← integral_add (hw _ ((nf f).mul (nf g))) (hw _ ((nf f').mul (nf g)))]
      --> ⊢ ∫ (x : X), ↑(f + f') x * ↑g x / w x = ∫ (a : X), ↑f a * ↑g a / w a + ↑f' a * ↑g a / w a
      simp [add_mul, add_div])
    (fun c f g => by simp [← integral_const_mul, mul_assoc, mul_div_assoc])
    (fun f g g' => by
      --> ⊢ ∫ (x : X), ↑f x * ↑(g + g') x / w x = (∫ (x : X), ↑f x * ↑g x / w x) + ∫ (x : X), ↑f x * ↑g' x / w x
      rw [← integral_add (hw _ ((nf f).mul (nf g))) (hw _ ((nf f).mul (nf g')))]
      --> ⊢ ∫ (x : X), ↑f x * ↑(g + g') x / w x = ∫ (a : X), ↑f a * ↑g a / w a + ↑f a * ↑g' a / w a
      simp [mul_add, add_div])
    (fun c f g => by simp [← integral_const_mul, mul_left_comm, mul_div_assoc])

def ip : NF X →ₗ[ℝ] NF X →ₗ[ℝ] ℝ := wip (fun _ => 1) fun f h => by simpa using h.int
lemma ip_def (f g : NF X) : ip f g = ∫ x, f.1 x * g.1 x := by simp [ip, wip]
lemma ip_comm (f g : NF X) : ip f g = ip g f := by simp only [ip_def, mul_comm]
lemma ip_nonneg (f : NF X) : 0 ≤ ip f f := by
  rw [ip_def]; /-> ⊢ 0 ≤ ∫ (x : X), ↑f x * ↑f x -/ exact integral_nonneg fun x => mul_self_nonneg _
end

lemma loc_int {n : ℕ} (hn : n ≤ 2) :
    Integrable (fun y : Space => if ‖y‖ < 1 then 1 / ‖y‖ ^ n else 0) := by
  rw [integrable_fun_norm_addHaar (volume : Measure Space) (f := fun r => if r < 1 then 1 / r ^ n else (0:ℝ))]
  --> ⊢ IntegrableOn (fun y => y ^ (Module.finrank ℝ Space - 1) • if y < 1 then 1 / y ^ n else 0) (Set.Ioi 0) volume
  have : Integrable ((Set.Ioo (0:ℝ) 1).indicator fun r => r ^ (2 - n)) :=
    ((continuous_pow _).integrableOn_Icc.mono_set Set.Ioo_subset_Icc_self).integrable_indicator
      measurableSet_Ioo
  refine this.integrableOn.congr_fun (fun r (hr : 0 < r) => ?_) measurableSet_Ioi
  --> r : ℝ;  hr : 0 < r
  --> ⊢ (Set.Ioo 0 1).indicator (fun r => r ^ (2 - n)) r = r ^ (Module.finrank ℝ Space - 1) • if r < 1 then 1 / r ^ n else 0
  simp [Set.indicator, hr, pow_sub₀ _ hr.ne' hn]

lemma Nice.sing {f : Space → ℝ} (hf : Nice f) {n : ℕ} (hn : n ≤ 2) : ∃ C, ∀ p : Space,
    Integrable (fun y => f y / ‖y - p‖ ^ n) ∧ ∫ y, ‖f y / ‖y - p‖ ^ n‖ ≤ C := by
  obtain ⟨C, h⟩ := hf.bdd
  --> C : ℝ;  h : ∀ (x : Space), |f x| ≤ C
  set u := fun y : Space => if ‖y‖ < 1 then 1 / ‖y‖ ^ n else 0 with hu
  refine ⟨(∫ y, |f y|) + C * ∫ y, u y, fun p => ?_⟩
  --> p : Space  ⊢ … ∧ ∫ (y : Space), ‖f y / ‖y - p‖ ^ n‖ ≤ (∫ (y : Space), |f y|) + C * ∫ (y : Space), u y
  have h1 : Integrable (fun y => C * u (y - p)) := ((loc_int hn).comp_sub_right p).const_mul C
  have h2 (y) : ‖f y / ‖y - p‖ ^ n‖ ≤ |f y| + C * u (y - p) := by
    simp only [hu, norm_div, norm_pow, norm_norm, Real.norm_eq_abs (f y)]
    --> ⊢ |f y| / ‖y - p‖ ^ n ≤ |f y| + C * if ‖y - p‖ < 1 then 1 / ‖y - p‖ ^ n else 0
    split_ifs with c
    --> c : ‖y - p‖ < 1  ⊢ |f y| / ‖y - p‖ ^ n ≤ |f y| + C * (1 / ‖y - p‖ ^ n)
    · rw [mul_one_div]
      --> ⊢ |f y| / ‖y - p‖ ^ n ≤ |f y| + C / ‖y - p‖ ^ n
      exact le_add_of_nonneg_of_le (abs_nonneg _) (by gcongr; /-> ⊢ |f y| ≤ C -/ exact h y)
    --> c : ¬‖y - p‖ < 1  ⊢ |f y| / ‖y - p‖ ^ n ≤ |f y| + C * 0
    · simpa using div_le_self (abs_nonneg _) (one_le_pow₀ (not_lt.1 c))
  have h3 : Integrable (fun y => f y / ‖y - p‖ ^ n) :=
    (hf.int.abs.add h1).mono' (hf.meas.div (by fun_prop)).aestronglyMeasurable (ae_of_all _ h2)
  refine ⟨h3, (integral_mono h3.norm (hf.int.abs.add h1) h2).trans ?_⟩
  --> ⊢ ∫ (x : Space), ((fun a => |f a|) + fun y => C * u (y - p)) x ≤ (∫ (y : Space), |f y|) + C * ∫ (y : Space), u y
  rw [integral_add' hf.int.abs h1, integral_const_mul, integral_sub_right_eq_self u p]

lemma Nice.div_dist {f : Space → ℝ} (hf : Nice f) (p : Space) : Integrable (fun y => f y / ‖y - p‖) := by
  simpa using ((hf.sing one_le_two).choose_spec p).1
lemma Nice.div_norm {f : Space → ℝ} (hf : Nice f) : Integrable (fun y => f y / ‖y‖) := by
  simpa using hf.div_dist 0
lemma Nice.div_sq {f : Space → ℝ} (hf : Nice f) : Integrable (fun y => f y / ‖y‖ ^ 2) := by
  simpa using ((hf.sing le_rfl).choose_spec 0).1

lemma Nice.sing_prod {X : Type} [MeasureSpace X] [SigmaFinite (volume : Measure X)] {f : X → ℝ}
    {g : Space → ℝ} (hf : Nice f) (hg : Nice g) {p : X → Space} (hp : Measurable p) {n : ℕ} (hn : n ≤ 2) :
    Integrable (fun z : X × Space => f z.1 * (g z.2 / ‖z.2 - p z.1‖ ^ n)) (volume.prod volume) := by
  obtain ⟨C, h⟩ := hg.sing hn
  --> C : ℝ
  --> h : ∀ (p : Space), Integrable (fun y => g y / ‖y - p‖ ^ n) volume ∧ ∫ (y : Space), ‖g y / ‖y - p‖ ^ n‖ ≤ C
  have m : AEStronglyMeasurable (fun z : X × Space => f z.1 * (g z.2 / ‖z.2 - p z.1‖ ^ n))
      (volume.prod volume) := by
    have := hf.meas; have := hg.meas
    --> this✝ : Measurable f;  this : Measurable g
    exact Measurable.aestronglyMeasurable (by fun_prop)
  refine (integrable_prod_iff m).2 ⟨ae_of_all _ fun x => (h (p x)).1.const_mul (f x), ?_⟩
  --> ⊢ Integrable (fun x => ∫ (y : Space), ‖f (x, y).1 * (g (x, y).2 / ‖(x, y).2 - p (x, y).1‖ ^ n)‖) volume
  refine (hf.int.norm.mul_const C).mono' m.norm.integral_prod_right' (ae_of_all _ fun x => ?_)
  --> x : X  ⊢ ‖∫ (y : Space), ‖f (x, y).1 * (g (x, y).2 / ‖(x, y).2 - p (x, y).1‖ ^ n)‖‖ ≤ ‖f x‖ * C
  rw [Real.norm_of_nonneg (integral_nonneg fun _ => norm_nonneg _)]
  --> ⊢ ∫ (x_1 : Space), ‖f (x, x_1).1 * (g (x, x_1).2 / ‖(x, x_1).2 - p (x, x_1).1‖ ^ n)‖ ≤ ‖f x‖ * C
  simp only [norm_mul, integral_const_mul]
  --> ⊢ ‖f x‖ * ∫ (a : Space), ‖g a / ‖a - p x‖ ^ n‖ ≤ ‖f x‖ * C
  gcongr; /-> ⊢ ∫ (a : Space), ‖g a / ‖a - p x‖ ^ n‖ ≤ C -/ exact (h _).2

/-- The Coulomb energy of two densities. -/
def coul (f g : Space → ℝ) : ℝ := ∫ z : Space × Space, f z.1 * (g z.2 / ‖z.2 - z.1‖) ∂volume.prod volume

lemma coul_int {f g : Space → ℝ} (hf : Nice f) (hg : Nice g) :
    Integrable (fun z : Space × Space => f z.1 * (g z.2 / ‖z.2 - z.1‖)) (volume.prod volume) := by
  simpa using hf.sing_prod hg measurable_id one_le_two

lemma coul_eq {f g : Space → ℝ} (hf : Nice f) (hg : Nice g) :
    coul f g = ∫ x, f x * ∫ y, g y / ‖y - x‖ := by
  rw [coul, integral_prod _ (coul_int hf hg)]; /-> ⊢ ∫ (x : Space) (y : Space), f (x, y).1 * (g (x, y).2 / ‖(x, y).2 - (x, y).1‖) = … -/ simp only [integral_const_mul]

lemma ae_ne0 : ∀ᵐ x : Space, x ≠ 0 := Measure.ae_ne _ _

lemma ae_line (v p : Space) : ∀ᵐ x : Space, ∀ t : ℝ, x + t • v + p ≠ 0 := by
  have h : (ℝ ∙ v) ≠ ⊤ := by
    intro h
    --> h : ℝ ∙ v = ⊤  ⊢ False
    have := finrank_span_le_card (R := ℝ) ({v} : Set Space)
    --> this : Module.finrank ℝ ↥(ℝ ∙ v) ≤ #{v}.toFinset
    rw [h] at this; /-> this : Module.finrank ℝ ↥⊤ ≤ #{v}.toFinset -/ simp at this
  have := Measure.addHaar_submodule (volume : Measure Space) _ h
  --> this : volume ↑(ℝ ∙ v) = 0
  rw [← measure_preimage_add_right volume p] at this
  --> this : volume ((fun h => h + p) ⁻¹' ↑(ℝ ∙ v)) = 0
  filter_upwards [measure_eq_zero_iff_ae_notMem.1 this] with x hx t e
  --> x : Space;  hx : x ∉ (fun h => h + p) ⁻¹' ↑(ℝ ∙ v);  t : ℝ;  e : x + t • v + p = 0  ⊢ False
  refine hx (Submodule.mem_span_singleton.2 ⟨-t, ?_⟩)
  --> ⊢ -t • v = (fun h => h + p) x
  linear_combination (norm := module) -e

/-- A derivative integrates to zero, even if it fails to exist at two points. -/
lemma ibp {F F' : Space → ℝ} (v p : Space) (hF : Integrable F) (hF' : Integrable F') (m : Measurable F')
    (h : ∀ x, x ≠ 0 → x + p ≠ 0 → HasDerivAt (fun t : ℝ => F (x + t • v)) (F' x) 0) : ∫ x, F' x = 0 := by
  have hi : Integrable (Function.uncurry fun (t : ℝ) (x : Space) => F' (x + t • v))
      ((volume.restrict (Set.Ioc 0 1)).prod volume) := by
    refine (integrable_prod_iff (m.comp (by fun_prop)).aestronglyMeasurable).2
      ⟨ae_of_all _ fun t => hF'.comp_add_right (t • v), ?_⟩
    --> ⊢ Integrable (fun x => ∫ (y : Space), ‖(F' ∘ fun a => a.2 + a.1 • v) (x, y)‖) (volume.restrict (Set.Ioc 0 1))
    simp only [Function.comp, integral_add_right_eq_self (fun x => ‖F' x‖)]
    --> ⊢ Integrable (fun x => ∫ (x : Space), ‖F' x‖ ∂volume) (volume.restrict (Set.Ioc 0 1))
    exact integrable_const _
  have e := integral_integral_swap hi
  --> e : ∫ (x : ℝ) in Set.Ioc 0 1, ∫ (y : Space), F' (y + x • v) = ∫ (y : Space), ∫ (x : ℝ) in Set.Ioc 0 1, F' (y + x • v)
  simp only [integral_add_right_eq_self F', integral_const] at e
  --> e : (volume.restrict (Set.Ioc 0 1)).real Set.univ • ∫ (x : Space), F' x ∂volume = …
  have : ∫ x, ∫ t in Set.Ioc (0:ℝ) 1, F' (x + t • v) = ∫ x, (F (x + v) - F x) := by
    refine integral_congr_ae ?_
    --> ⊢ (fun x => ∫ (t : ℝ) in Set.Ioc 0 1, F' (x + t • v)) =ᵐ[volume] fun x => F (x + v) - F x
    filter_upwards [ae_line v 0, ae_line v p, hi.prod_left_ae] with x h0 hp hx
    --> x : Space;  h0 : ∀ (t : ℝ), x + t • v + 0 ≠ 0;  hp : ∀ (t : ℝ), x + t • v + p ≠ 0
    --> hx : Integrable (fun x_1 => Function.uncurry (fun t x => F' (x + t • v)) (x_1, x)) (volume.restrict (Set.Ioc 0 1))
    --> ⊢ ∫ (t : ℝ) in Set.Ioc 0 1, F' (x + t • v) = F (x + v) - F x
    rw [← intervalIntegral.integral_of_le zero_le_one,
      intervalIntegral.integral_eq_sub_of_hasDerivAt (f := fun t : ℝ => F (x + t • v))]
    --> ⊢ F (x + 1 • v) - F (x + 0 • v) = F (x + v) - F x
    · simp
    --> ⊢ ∀ x_1 ∈ Set.uIcc 0 1, HasDerivAt (fun t => F (x + t • v)) (F' (x + x_1 • v)) x_1
    · intro t _
      --> t : ℝ;  a✝ : t ∈ Set.uIcc 0 1  ⊢ HasDerivAt (fun t => F (x + t • v)) (F' (x + t • v)) t
      have := h (x + t • v) (by simpa using h0 t) (hp t)
      --> this : HasDerivAt (fun t_1 => F (x + t • v + t_1 • v)) (F' (x + t • v)) 0
      rw [← sub_self t] at this
      --> this : HasDerivAt (fun t_1 => F (x + t • v + t_1 • v)) (F' (x + t • v)) (t - t)
      simpa [sub_smul] using this.comp_sub_const t t
    --> ⊢ IntervalIntegrable (fun x_1 => F' (x + x_1 • v)) volume 0 1
    · exact (intervalIntegrable_iff_integrableOn_Ioc_of_le zero_le_one).2 hx
  rw [this, integral_sub (hF.comp_add_right v) hF, integral_add_right_eq_self] at e
  --> e : … = (∫ (x : Space), F x) - ∫ (a : Space), F a
  simpa using e

def ev (k : Fin 3) : Space := EuclideanSpace.single k 1

/-- `f'` is the `k`-th partial derivative of `f` away from the origin. -/
def PD (k : Fin 3) (f f' : Space → ℝ) : Prop :=
  ∀ x, x ≠ 0 → HasDerivAt (fun t : ℝ => f (x + t • ev k)) (f' x) 0

lemma PD.mul {k f f' g g'} (hf : PD k f f') (hg : PD k g g') :
    PD k (fun x => f x * g x) (fun x => f' x * g x + f x * g' x) := fun x hx => by
  simpa using (hf x hx).fun_mul (hg x hx)

end Ion
end

/-! The functions `(x/r)^a r^n exp(-α r)`: derivatives and integrals. -/
noncomputable section
namespace Ion
open MeasureTheory Filter Topology Finset Real

def om (k : Fin 3) (x : Space) : ℝ := x k / ‖x‖
def ang (a : Fin 3 → ℕ) (x : Space) : ℝ := om 0 x ^ a 0 * om 1 x ^ a 1 * om 2 x ^ a 2
def rd (n : ℕ) (α r : ℝ) : ℝ := r ^ n * exp (-(α * r))
def mono (a : Fin 3 → ℕ) (n : ℕ) (α : ℝ) (x : Space) : ℝ := ang a x * rd n α ‖x‖
def ee (k : Fin 3) : Fin 3 → ℕ := fun i => if k.val = i.val then 1 else 0
def dg (a : Fin 3 → ℕ) : ℕ := a 0 + a 1 + a 2
def dm (k : Fin 3) (a : Fin 3 → ℕ) (n : ℕ) (α : ℝ) (x : Space) : ℝ :=
  a k * mono (a - ee k) (n - 1) α x + ((n : ℝ) - dg a) * mono (a + ee k) (n - 1) α x
    - α * mono (a + ee k) n α x

@[simp] lemma ee_self (k) : ee k k = 1 := by simp [ee]
@[simp] lemma dg_ee (k) : dg (ee k) = 1 := by revert k; /-> ⊢ ∀ (k : Fin 3), dg (ee k) = 1 -/ decide
lemma dg_add (a b) : dg (a + b) = dg a + dg b := by simp only [dg, Pi.add_apply]; /-> ⊢ a 0 + b 0 + (a 1 + b 1) + (a 2 + b 2) = a 0 + a 1 + a 2 + (b 0 + b 1 + b 2) -/ omega
lemma dg_zero {a} (h : dg a = 0) : a = 0 := by
  unfold dg at h; ext i; /-> h : a 0 + a 1 + a 2 = 0;  i : Fin 3  ⊢ a i = 0 i -/ fin_cases i <;> simp <;> omega
lemma ex_ee {a : Fin 3 → ℕ} {k} (h : a k ≠ 0) : ∃ b, a = b + ee k := by
  refine ⟨a - ee k, funext fun i => ?_⟩
  --> i : Fin 3  ⊢ a i = (a - ee k + ee k) i
  simp only [Pi.add_apply, Pi.sub_apply, ee, Fin.val_inj]
  --> ⊢ a i = (a i - if k = i then 1 else 0) + if k = i then 1 else 0
  split_ifs with e
  --> e : k = i  ⊢ a i = a i - 1 + 1
  · subst e; /-> ⊢ a k = a k - 1 + 1 -/ omega
  --> e : ¬k = i  ⊢ a i = a i - 0 + 0
  · rfl
@[simp] lemma add_sub_ee (a : Fin 3 → ℕ) (k) : a + ee k - ee k = a := by ext; /-> ⊢ (a + ee k - ee k) x✝ = a x✝ -/ simp
lemma ang_add (a b x) : ang (a + b) x = ang a x * ang b x := by simp only [ang, Pi.add_apply]; /-> ⊢ om 0 x ^ (a 0 + b 0) * om 1 x ^ (a 1 + b 1) * om 2 x ^ (a 2 + b 2) = om 0 x ^ a 0 * om 1 x ^ a 1 * om 2 x ^ a 2 * (om 0 x ^ b 0 * om 1 x ^ b 1 * om 2 x ^ b 2) -/ ring
@[simp] lemma ang_ee (k x) : ang (ee k) x = om k x := by fin_cases k <;> simp [ang, ee]
@[simp] lemma ang_zero (x) : ang 0 x = 1 := by simp [ang]
lemma mono_mul (a n α b m β x) : mono a n α x * mono b m β x = mono (a + b) (n + m) (α + β) x := by
  simp only [mono, rd, ang_add, add_mul, neg_add, exp_add]; /-> ⊢ ang a x * (‖x‖ ^ n * rexp (-(α * ‖x‖))) * (ang b x * (‖x‖ ^ m * rexp (-(β * ‖x‖)))) = ang a x * ang b x * (‖x‖ ^ (n + m) * (rexp (-(α * ‖x‖)) * rexp (-(β * ‖x‖)))) -/ ring
lemma mono_ee (a k n α x) : mono (a + ee k) n α x = om k x * mono a n α x := by
  simp only [mono, ang_add, ang_ee]; /-> ⊢ ang a x * om k x * rd n α ‖x‖ = om k x * (ang a x * rd n α ‖x‖) -/ ring
lemma mono_succ (a n α x) : mono a (n + 1) α x = ‖x‖ * mono a n α x := by simp only [mono, rd]; /-> ⊢ ang a x * (‖x‖ ^ (n + 1) * rexp (-(α * ‖x‖))) = ‖x‖ * (ang a x * (‖x‖ ^ n * rexp (-(α * ‖x‖)))) -/ ring
lemma nsq (x : Space) : ‖x‖ ^ 2 = x 0 ^ 2 + x 1 ^ 2 + x 2 ^ 2 := by
  simp [EuclideanSpace.norm_sq_eq, Fin.sum_univ_three]
lemma om_sq {x : Space} (hx : x ≠ 0) : om 0 x ^ 2 + om 1 x ^ 2 + om 2 x ^ 2 = 1 := by
  have := norm_ne_zero_iff.2 hx
  unfold om; field_simp; exact (nsq x).symm
lemma om_le (k x) : |om k x| ≤ 1 := by
  rw [om, abs_div, abs_norm]; exact div_le_one_of_le₀ (PiLp.norm_apply_le x k) (norm_nonneg _)
lemma ang_le (a x) : |ang a x| ≤ 1 := by
  have h (k) : |om k x ^ a k| ≤ 1 := by rw [abs_pow]; /-> ⊢ |om k x| ^ a k ≤ 1 -/ exact pow_le_one₀ (abs_nonneg _) (om_le k x)
  simp only [ang, abs_mul]
  --> ⊢ |om 0 x ^ a 0| * |om 1 x ^ a 1| * |om 2 x ^ a 2| ≤ 1
  exact mul_le_one₀ (mul_le_one₀ (h 0) (abs_nonneg _) (h 1)) (abs_nonneg _) (h 2)

def ga (n : ℕ) (α : ℝ) : ℝ := n.factorial / α ^ (n + 1)

lemma rd_val (n : ℕ) {α : ℝ} (h : 0 < α) : ∫ r in Set.Ioi 0, rd n α r = ga n α := by
  have := integral_rpow_mul_exp_neg_mul_Ioi (a := n + 1) (by positivity) h
  --> this : ∫ (t : ℝ) in Set.Ioi 0, t ^ (↑n + 1 - 1) * rexp (-(α * t)) = (1 / α) ^ (↑n + 1) * Gamma (↑n + 1)
  rw [Gamma_nat_eq_factorial, add_sub_cancel_right, ← Nat.cast_succ] at this
  --> this : ∫ (t : ℝ) in Set.Ioi 0, t ^ ↑n * rexp (-(α * t)) = (1 / α) ^ ↑n.succ * ↑n.factorial
  simp only [rpow_natCast] at this
  --> this : ∫ (t : ℝ) in Set.Ioi 0, t ^ n * rexp (-(α * t)) = (1 / α) ^ n.succ * ↑n.factorial
  simp [rd, this, ga, div_eq_inv_mul]
lemma rd_int (n : ℕ) {α : ℝ} (h : 0 < α) : IntegrableOn (rd n α) (Set.Ioi 0) :=
  Integrable.of_integral_ne_zero (by rw [rd_val n h, ga]; /-> ⊢ ↑n.factorial / α ^ (n + 1) ≠ 0 -/ positivity)
lemma rd_two (n α r) : r ^ 2 * rd n α r = rd (n + 2) α r := by unfold rd; /-> ⊢ r ^ 2 * (r ^ n * rexp (-(α * r))) = r ^ (n + 2) * rexp (-(α * r)) -/ ring

@[fun_prop] lemma mono_nice (a n) {α : ℝ} (h : 0 < α) : Nice (mono a n α) := by
  refine Nice.bdd_mul ⟨by unfold rd; fun_prop, ⟨n.factorial / α ^ n, fun x => ?_⟩, ?_⟩
    (by unfold ang om; fun_prop) 1 (ang_le a)
  --> x : Space  ⊢ |rd n α ‖x‖| ≤ ↑n.factorial / α ^ n
  · have := pow_div_factorial_le_exp (x := α * ‖x‖) (by positivity) n
    --> this : (α * ‖x‖) ^ n / ↑n.factorial ≤ rexp (α * ‖x‖)
    rw [div_le_iff₀ (by positivity), mul_pow] at this
    --> this : α ^ n * ‖x‖ ^ n ≤ rexp (α * ‖x‖) * ↑n.factorial
    rw [rd, abs_of_nonneg (by positivity), exp_neg, ← div_eq_mul_inv,
      div_le_div_iff₀ (by positivity) (by positivity)]
    --> ⊢ ‖x‖ ^ n * α ^ n ≤ ↑n.factorial * rexp (α * ‖x‖)
    linarith
  --> ⊢ Integrable (fun x => rd n α ‖x‖) volume
  · rw [integrable_fun_norm_addHaar (volume : Measure Space) (f := rd n α)]
    --> ⊢ IntegrableOn (fun y => y ^ (Module.finrank ℝ Space - 1) • rd n α y) (Set.Ioi 0) volume
    simpa [rd_two] using rd_int (n + 2) h
@[fun_prop] lemma dm_nice (k a n) {α : ℝ} (h : 0 < α) : Nice (dm k a n α) := by
  unfold dm; /-> ⊢ Nice fun x => ↑(a k) * mono (a - ee k) (n - 1) α x + (↑n - ↑(dg a)) * mono (a + ee k) (n - 1) α x - α * mono (a + ee k) n α x -/ fun_prop (disch := assumption)

lemma PD.congr {k f f' g'} (hf : PD k f f') (h : ∀ x : Space, ‖x‖ ≠ 0 → f' x = g' x) : PD k f g' :=
  fun x hx => h x (norm_ne_zero_iff.2 hx) ▸ hf x hx

lemma line_deriv (x v : Space) : HasDerivAt (fun t : ℝ => x + t • v) v 0 := by
  simpa using ((hasDerivAt_id (0:ℝ)).smul_const v).const_add x

lemma pd_norm (k) : PD k (‖·‖) (om k) := fun x hx => by
  --> ⊢ HasDerivAt (fun t => (fun x => ‖x‖) (x + t • ev k)) (om k x) 0
  have := (line_deriv x (ev k)).norm_sq.sqrt (by simpa using hx)
  --> this : HasDerivAt (fun y => √(‖x + y • ev k‖ ^ 2)) (2 * inner ℝ (x + 0 • ev k) (ev k) / (2 * √(‖x + 0 • ev k‖ ^ 2))) 0
  simp only [sqrt_sq (norm_nonneg _)] at this
  --> this : HasDerivAt (fun y => ‖x + y • ev k‖) (2 * inner ℝ (x + 0 • ev k) (ev k) / (2 * ‖x + 0 • ev k‖)) 0
  refine this.congr_deriv ?_
  --> ⊢ 2 * inner ℝ (x + 0 • ev k) (ev k) / (2 * ‖x + 0 • ev k‖) = om k x
  simp [om, ev, EuclideanSpace.inner_single_right, mul_div_mul_left]

lemma pd_pow (k i) (n : ℕ) : PD k (fun x => om i x ^ n)
    (fun x => (ee k i * n * om i x ^ (n - 1) - n * om i x ^ n * om k x) / ‖x‖) := fun x hx => by
  --> ⊢ HasDerivAt (fun t => (fun x => om i x ^ n) (x + t • ev k)) ((fun x => (↑(ee k i) * ↑n * om i x ^ (n - 1) - ↑n * om i x ^ n * om k x) / ‖x‖) x) 0
  have h : HasDerivAt (fun t : ℝ => (x + t • ev k) i) (ee k i) 0 := by
    refine (((hasDerivAt_id (0:ℝ)).mul_const (ev k i)).const_add (x i)).congr_deriv ?_
    --> ⊢ 1 * (ev k).ofLp i = ↑(ee k i)
    simp [ev, ee, Fin.val_inj, eq_comm]
  refine ((h.fun_div (pd_norm k x hx) (by simpa using hx)).fun_pow n).congr_deriv ?_
  --> ⊢ ↑n * ((x + 0 • ev k).ofLp i / (fun x => ‖x‖) (x + 0 • ev k)) ^ (n - 1) * ((↑(ee k i) * (fun x => ‖x‖) (x + 0 • ev k) - (x + 0 • ev k).ofLp i * om k x) / (fun x => ‖x‖) (x + 0 • ev k) ^ 2) = … x
  have := norm_ne_zero_iff.2 hx
  --> this : ‖x‖ ≠ 0
  rcases n with _ | n
  --> ⊢ ↑0 * … ^ (0 - 1) * … = (fun x => (↑(ee k i) * ↑0 * om i x ^ (0 - 1) - ↑0 * om i x ^ 0 * om k x) / ‖x‖) x
  · simp
  --> ⊢ ↑(n + 1) * … ^ (n + 1 - 1) * … = (fun x => (↑(ee k i) * ↑(n + 1) * om i x ^ (n + 1 - 1) - ↑(n + 1) * om i x ^ (n + 1) * om k x) / ‖x‖) x
  · simp only [zero_smul, add_zero, om, Nat.add_sub_cancel, pow_succ]; /-> ⊢ ↑(n + 1) * (x.ofLp i / ‖x‖) ^ n * ((↑(ee k i) * ‖x‖ - x.ofLp i * (x.ofLp k / ‖x‖)) / (‖x‖ ^ 0 * ‖x‖ * ‖x‖)) = (↑(ee k i) * ↑(n + 1) * (x.ofLp i / ‖x‖) ^ n - ↑(n + 1) * ((x.ofLp i / ‖x‖) ^ n * (x.ofLp i / ‖x‖)) * (x.ofLp k / ‖x‖)) / ‖x‖ -/ field_simp

lemma pd_ang (k a) : PD k (ang a) (fun x => (a k * ang (a - ee k) x - dg a * ang a x * om k x) / ‖x‖) := by
  refine (((pd_pow k 0 (a 0)).mul (pd_pow k 1 (a 1))).mul (pd_pow k 2 (a 2))).congr fun x hx => ?_
  --> x : Space;  hx : ‖x‖ ≠ 0
  --> ⊢ ((↑(ee k 0) * ↑(a 0) * om 0 x ^ (a 0 - 1) - ↑(a 0) * om 0 x ^ a 0 * om k x) / ‖x‖ * om 1 x ^ a 1 + om 0 x ^ a 0 * ((↑(ee k 1) * ↑(a 1) * om 1 x ^ (a 1 - 1) - ↑(a 1) * om 1 x ^ a 1 * om k x) / ‖x‖)) * om 2 x ^ a 2 + om 0 x ^ a 0 * om 1 x ^ a 1 * ((↑(ee k 2) * ↑(a 2) * om 2 x ^ (a 2 - 1) - ↑(a 2) * om 2 x ^ a 2 * om k x) / ‖x‖) = …
  fin_cases k <;> simp [ang, ee, dg] <;> ring

def Dm (k : Fin 3) (a : Fin 3 → ℕ) (n : ℕ) (α : ℝ) (x : Space) : ℝ :=
  a k * mono (a - ee k) n α x + ((n : ℝ) - dg a) * mono (a + ee k) n α x - α * mono (a + ee k) (n + 1) α x

lemma pd_Dm (k a n α) : PD k (mono a n α) (fun x => Dm k a n α x / ‖x‖) := by
  have : PD k (fun x => rd n α ‖x‖) (fun x => (n / ‖x‖ - α) * rd n α ‖x‖ * om k x) := fun x hx => by
    --> x : Space;  hx : x ≠ 0
    --> ⊢ HasDerivAt (fun t => (fun x => rd n α ‖x‖) (x + t • ev k)) ((fun x => (↑n / ‖x‖ - α) * rd n α ‖x‖ * om k x) x) 0
    have h := pd_norm k x hx
    --> h : HasDerivAt (fun t => (fun x => ‖x‖) (x + t • ev k)) (om k x) 0
    refine ((h.fun_pow n).fun_mul (h.const_mul α).fun_neg.exp).congr_deriv ?_
    --> ⊢ ↑n * (fun x => ‖x‖) (x + 0 • ev k) ^ (n - 1) * om k x * rexp (-(α * (fun x => ‖x‖) (x + 0 • ev k))) + (fun x => ‖x‖) (x + 0 • ev k) ^ n * (rexp (-(α * (fun x => ‖x‖) (x + 0 • ev k))) * -(α * om k x)) = … x
    have := norm_ne_zero_iff.2 hx
    --> this : ‖x‖ ≠ 0
    rcases n with _ | n <;> simp [rd] <;> field_simp
    --> ⊢ om k x * ‖x‖ * ((↑n + 1) * ‖x‖ ^ n + -(α * ‖x‖ ^ (n + 1))) = om k x * ‖x‖ ^ (n + 1) * (↑n + 1 - α * ‖x‖)
    ring
  refine ((pd_ang k a).mul this).congr fun x hx => ?_
  --> x : Space;  hx : ‖x‖ ≠ 0
  --> ⊢ (↑(a k) * ang (a - ee k) x - ↑(dg a) * ang a x * om k x) / ‖x‖ * rd n α ‖x‖ + ang a x * ((↑n / ‖x‖ - α) * rd n α ‖x‖ * om k x) = Dm k a n α x / ‖x‖
  simp only [Dm, mono_ee, mono_succ]; simp only [mono]; field_simp; /-> ⊢ rd n α ‖x‖ * (↑(a k) * ang (a - ee k) x - ↑(dg a) * ang a x * om k x + ang a x * om k x * (↑n - ‖x‖ * α)) = rd n α ‖x‖ * (↑(a k) * ang (a - ee k) x + ang a x * om k x * (↑n - ↑(dg a)) - ang a x * om k x * ‖x‖ * α) -/ ring

lemma pd_mono (k) {a n} (α) (h : n = 0 → dg a = 0) : PD k (mono a n α) (dm k a n α) := by
  refine (pd_Dm k a n α).congr fun x hx => ?_
  --> x : Space;  hx : ‖x‖ ≠ 0  ⊢ Dm k a n α x / ‖x‖ = dm k a n α x
  rcases n with _ | n
  --> h : 0 = 0 → dg a = 0  ⊢ Dm k a 0 α x / ‖x‖ = dm k a 0 α x
  · obtain rfl := dg_zero (h rfl)
    --> h : 0 = 0 → dg 0 = 0  ⊢ Dm k 0 0 α x / ‖x‖ = dm k 0 0 α x
    simp only [Dm, dm, mono_succ]; simp [dg]; /-> ⊢ -(α * (‖x‖ * mono (ee k) 0 α x)) / ‖x‖ = -(α * mono (ee k) 0 α x) -/ field_simp
  --> h : n + 1 = 0 → dg a = 0  ⊢ Dm k a (n + 1) α x / ‖x‖ = dm k a (n + 1) α x
  · simp only [Dm, dm, mono_succ, Nat.add_sub_cancel]; /-> ⊢ (↑(a k) * (‖x‖ * mono (a - ee k) n α x) + (↑(n + 1) - ↑(dg a)) * (‖x‖ * mono (a + ee k) n α x) - α * (‖x‖ * (‖x‖ * mono (a + ee k) n α x))) / ‖x‖ = ↑(a k) * mono (a - ee k) n α x + (↑(n + 1) - ↑(dg a)) * mono (a + ee k) n α x - α * (‖x‖ * mono (a + ee k) n α x) -/ field_simp

def sph (a : Fin 3 → ℕ) : ℝ := ∫ x, ang a x.1 ∂(volume : Measure Space).toSphere

lemma polar (a) (g : ℝ → ℝ) : ∫ x, ang a x * g ‖x‖ =
    sph a * ∫ r, g r.1 ∂Measure.volumeIoiPow (Module.finrank ℝ Space - 1) := by
  rw [sph, ← integral_prod_mul, ← (volume : Measure Space).measurePreserving_homeomorphUnitSphereProd.integral_comp
    (Homeomorph.measurableEmbedding _)]
  --> ⊢ ∫ (x : Space), ang a x * g ‖x‖ = ∫ (x : ↑{0}ᶜ), ang a ↑((homeomorphUnitSphereProd Space) x).1 * g ↑((homeomorphUnitSphereProd Space) x).2 ∂Measure.comap Subtype.val volume
  have := integral_subtype_comap (μ := volume) (measurableSet_singleton (0 : Space)).compl fun x => ang a x * g ‖x‖
  --> this : ∫ (x : ↑{0}ᶜ), ang a ↑x * g ‖↑x‖ ∂Measure.comap Subtype.val volume = ∫ (x : Space) in {0}ᶜ, ang a x * g ‖x‖
  rw [restrict_compl_singleton] at this
  --> this : ∫ (x : ↑{0}ᶜ), ang a ↑x * g ‖↑x‖ ∂Measure.comap Subtype.val volume = ∫ (x : Space), ang a x * g ‖x‖
  rw [← this]
  --> ⊢ ∫ (x : ↑{0}ᶜ), ang a ↑x * g ‖↑x‖ ∂Measure.comap Subtype.val volume = …
  congr 1; ext x
  --> x : ↑{0}ᶜ
  --> ⊢ ang a ↑x * g ‖↑x‖ = ang a ↑((homeomorphUnitSphereProd Space) x).1 * g ↑((homeomorphUnitSphereProd Space) x).2
  have h : ‖x.1‖ ≠ 0 := norm_ne_zero_iff.2 x.2
  simp [ang, om, norm_smul, h, div_eq_inv_mul]

lemma mono_val0 (a n) {α : ℝ} (h : 0 < α) : ∫ x, mono a n α x = 4 * π * (sph a / sph 0) * ga (n + 2) α := by
  have e := polar 0 (rd n α)
  --> e : ∫ (x : Space), ang 0 x * rd n α ‖x‖ = sph 0 * ∫ (r : ↑(Set.Ioi 0)), rd n α ↑r ∂Measure.volumeIoiPow (Module.finrank ℝ Space - 1)
  have : ∫ x : Space, rd n α ‖x‖ = 4 * π * ga (n + 2) α := by
    rw [integral_fun_norm_addHaar]
    --> ⊢ Module.finrank ℝ Space • volume.real (Metric.ball 0 1) • ∫ (y : ℝ) in Set.Ioi 0, y ^ (Module.finrank ℝ Space - 1) • rd n α y = 4 * π * ga (n + 2) α
    simp [rd_two, rd_val _ h, Measure.real, EuclideanSpace.volume_ball_fin_three]
    --> ⊢ 3 * ((ENNReal.ofReal (π * 4 / 3)).toReal * ga (n + 2) α) = 4 * π * ga (n + 2) α
    rw [ENNReal.toReal_ofReal (by positivity)]; /-> ⊢ 3 * (π * 4 / 3 * ga (n + 2) α) = 4 * π * ga (n + 2) α -/ ring
  simp only [ang_zero, one_mul, this] at e
  --> e : 4 * π * ga (n + 2) α = …
  have h0 : sph 0 ≠ 0 := left_ne_zero_of_mul (by rw [← e, ga]; /-> ⊢ 4 * π * (↑(n + 2).factorial / α ^ (n + 2 + 1)) ≠ 0 -/ positivity)
  unfold mono; rw [polar]; field_simp; /-> ⊢ (sph a * ∫ (r : ↑(Set.Ioi 0)), rd n α ↑r ∂Measure.volumeIoiPow (Module.finrank ℝ Space - 1)) * sph 0 = sph a * 4 * π * ga (n + 2) α -/ linear_combination -sph a * e

lemma sph_zero : sph 0 ≠ 0 := by
  simp [sph, Measure.real, EuclideanSpace.volume_ball_fin_three, pi_pos, ENNReal.toReal_eq_zero_iff]

lemma sph_rec (a k) : (dg a + 2) * sph (a + ee k) = a k * sph (a - ee k) := by
  have := ibp (ev k) 0 (mono_nice a 1 one_pos).int (dm_nice k a 1 one_pos).int (dm_nice k a 1 one_pos).meas
    fun x hx _ => pd_mono k 1 (by simp) x hx
  --> this : ∫ (x : Space), dm k a 1 1 x = 0
  unfold dm at this
  --> this : ∫ (x : Space), ↑(a k) * mono (a - ee k) (1 - 1) 1 x + (↑1 - ↑(dg a)) * mono (a + ee k) (1 - 1) 1 x - 1 * mono (a + ee k) 1 1 x = 0
  have n (a n) := mono_nice a n one_pos
  --> n : ∀ (a : Fin 3 → ℕ) (n : ℕ), Nice (mono a n 1)
  rw [int_sub (by fun_prop) (by fun_prop), int_add (by fun_prop) (by fun_prop)] at this
  --> this : ((∫ (x : Space), …) + ∫ (x : Space), …) - ∫ (x : Space), 1 * mono (a + ee k) 1 1 x = 0
  simp only [integral_const_mul, mono_val0 _ _ one_pos] at this
  --> this : ↑(a k) * (4 * π * (sph (a - ee k) / sph 0) * ga (1 - 1 + 2) 1) + (↑1 - ↑(dg a)) * (4 * π * (sph (a + ee k) / sph 0) * ga (1 - 1 + 2) 1) - 1 * (4 * π * (sph (a + ee k) / sph 0) * ga (1 + 2) 1) = 0
  norm_num [ga, Nat.factorial] at this
  --> this : ↑(a k) * (4 * π * (sph (a - ee k) / sph 0) * 2) + (1 - ↑(dg a)) * (4 * π * (sph (a + ee k) / sph 0) * 2) - 4 * π * (sph (a + ee k) / sph 0) * 6 = 0
  have h0 := sph_zero
  --> h0 : sph 0 ≠ 0
  refine mul_left_cancel₀ (show 8 * π / sph 0 ≠ 0 by positivity) ?_
  --> ⊢ 8 * π / sph 0 * ((↑(dg a) + 2) * sph (a + ee k)) = 8 * π / sph 0 * (↑(a k) * sph (a - ee k))
  linear_combination -this

end Ion
end

/-! An exponentially decaying function is determined by its moments. -/
noncomputable section
namespace Ion
open MeasureTheory Filter Topology Finset Real ProbabilityTheory

def posm (G : Space → ℝ) : Measure Space := volume.withDensity fun x => (G x).toNNReal

lemma posm_int {G : Space → ℝ} (m : Measurable G) (h : Integrable fun x => exp ‖x‖ * G x) :
    Integrable (fun x => exp ‖x‖) (posm G) := by
  rw [posm, integrable_withDensity_iff_integrable_smul m.real_toNNReal]
  --> ⊢ Integrable (fun x => (G x).toNNReal • rexp ‖x‖) ℙ
  refine h.pos_part.congr (ae_of_all _ fun x => ?_)
  --> x : Space  ⊢ (fun a => max (rexp ‖a‖ * G a) 0) x = (fun x => (G x).toNNReal • rexp ‖x‖) x
  simp [NNReal.smul_def, mul_comm (exp ‖x‖), max_mul_of_nonneg _ _ (exp_pos ‖x‖).le]

lemma exp_fin {μ : Measure Space} (h : Integrable (fun x => exp ‖x‖) μ) : IsFiniteMeasure μ :=
  (integrable_const_iff_isFiniteMeasure (one_ne_zero (α := ℝ))).1
    (h.mono' aestronglyMeasurable_const (ae_of_all _ fun x => by simp))

lemma exp_mem {μ : Measure Space} (h : Integrable (fun x => exp ‖x‖) μ) (u : Space) :
    0 ∈ interior (integrableExpSet (fun x => inner ℝ x u) μ) := by
  rw [mem_interior_iff_mem_nhds]
  --> ⊢ integrableExpSet (fun x => inner ℝ x u) μ ∈ 𝓝 0
  have : ∀ᶠ t : ℝ in 𝓝 0, ‖t • u‖ < 1 :=
    (Continuous.continuousAt (by fun_prop)).eventually_lt continuousAt_const (by simp)
  filter_upwards [this] with t ht
  --> t : ℝ;  ht : ‖t • u‖ < 1  ⊢ t ∈ integrableExpSet (fun x => inner ℝ x u) μ
  refine h.mono' (Continuous.aestronglyMeasurable (by fun_prop)) (ae_of_all _ fun x => ?_)
  --> x : Space  ⊢ ‖rexp (t * (fun x => inner ℝ x u) x)‖ ≤ rexp ‖x‖
  rw [norm_of_nonneg (exp_pos _).le, exp_le_exp, ← real_inner_smul_right]
  --> ⊢ inner ℝ x (t • u) ≤ ‖x‖
  exact (real_inner_le_norm _ _).trans (mul_le_of_le_one_right (norm_nonneg _) ht.le)

lemma meas_ext {μ ν : Measure Space} (hμ : Integrable (fun x => exp ‖x‖) μ)
    (hν : Integrable (fun x => exp ‖x‖) ν)
    (h : ∀ u (n : ℕ), ∫ x, inner ℝ x u ^ n ∂μ = ∫ x, inner ℝ x u ^ n ∂ν) : μ = ν := …  -- left out, as it's proved elsewhere

lemma moments_zero {G : Space → ℝ} (m : Measurable G) (h : Integrable fun x => exp ‖x‖ * G x)
    (z : ∀ u (n : ℕ), ∫ x, G x * inner ℝ x u ^ n = 0) : G =ᵐ[volume] 0 := by
  have m' : Measurable fun x => -G x := m.neg
  have a := posm_int m h
  --> a : Integrable (fun x => rexp ‖x‖) (posm G)
  have b := posm_int m' (by simpa using h.fun_neg)
  --> b : Integrable (fun x => rexp ‖x‖) (posm fun x => -G x)
  have := meas_ext a b fun u n => by
    --> u : Space;  n : ℕ
    --> ⊢ ∫ (x : Space), inner ℝ x u ^ n ∂posm G = ∫ (x : Space), inner ℝ x u ^ n ∂posm fun x => -G x
    have i := integrable_pow_of_mem_interior_integrableExpSet (exp_mem a u) n
    --> i : Integrable (fun ω => inner ℝ ω u ^ n) (posm G)
    have j := integrable_pow_of_mem_interior_integrableExpSet (exp_mem b u) n
    --> j : Integrable (fun ω => inner ℝ ω u ^ n) (posm fun x => -G x)
    rw [posm, integrable_withDensity_iff_integrable_smul (by fun_prop)] at i j
    --> i : Integrable (fun x => (G x).toNNReal • inner ℝ x u ^ n) ℙ
    --> j : Integrable (fun x => (-G x).toNNReal • inner ℝ x u ^ n) ℙ
    rw [posm, posm, integral_withDensity_eq_integral_smul m.real_toNNReal,
      integral_withDensity_eq_integral_smul m'.real_toNNReal, ← sub_eq_zero, ← integral_sub i j]
    --> ⊢ ∫ (a : Space), (G a).toNNReal • inner ℝ a u ^ n - (-G a).toNNReal • inner ℝ a u ^ n ∂ℙ = 0
    simpa [NNReal.smul_def, ← sub_mul] using z u n
  --> this : posm G = posm fun x => -G x
  rw [posm, posm, withDensity_eq_iff_of_sigmaFinite (by fun_prop) (by fun_prop)] at this
  --> this : (fun x => ↑(G x).toNNReal) =ᵐ[ℙ] fun x => ↑(-G x).toNNReal
  filter_upwards [this] with x hx
  --> x : Space;  hx : ↑(G x).toNNReal = ↑(-G x).toNNReal  ⊢ G x = 0 x
  have := congrArg NNReal.toReal (ENNReal.coe_inj.1 hx)
  --> this : ↑(G x).toNNReal = ↑(-G x).toNNReal
  rw [← sub_eq_zero] at this
  --> this : ↑(G x).toNNReal - ↑(-G x).toNNReal = 0
  simpa using this

/-- A form that is triangular on a dense flag is bounded below on the complement of its first steps. -/
lemma flag_bound {V H : Type} [AddCommGroup V] [Module ℝ V] [NormedAddCommGroup H] [InnerProductSpace ℝ H]
    [CompleteSpace H] (ι : V →ₗ[ℝ] H) (a : V →ₗ[ℝ] V →ₗ[ℝ] ℝ) (sy : ∀ f g, a f g = a g f) (ps : ∀ f, 0 ≤ a f f)
    (D : ℕ → Submodule ℝ V) (fg : ∀ d, (D d).FG) (mo : Monotone D) (c : ℝ) (hc : 0 ≤ c)
    (tri : ∀ d, ∃ l, c ≤ l ∧ ∀ u ∈ D (d + 1), ∃ u' ∈ D d, ∀ f,
      a f u = l * inner ℝ (ι f) (ι u) + inner ℝ (ι f) (ι u'))
    (de : ∀ g : H, (∀ d, ∀ u ∈ D d, inner ℝ (ι u) g = 0) → g = 0)
    (f : V) (hf : ∀ u ∈ D 0, inner ℝ (ι f) (ι u) = 0) : c * inner ℝ (ι f) (ι f) ≤ a f f := by
  have key (d) : ∃ r, f - r ∈ D d ∧ (∀ u ∈ D d, inner ℝ (ι r) (ι u) = 0) ∧
      a r r - c * inner ℝ (ι r) (ι r) ≤ a f f - c * inner ℝ (ι f) (ι f) := by
    induction d with
    --> ⊢ ∃ r, f - r ∈ D 0 ∧ (∀ u ∈ D 0, inner ℝ (ι r) (ι u) = 0) ∧ …
    | zero => exact ⟨f, by simp, hf, le_rfl⟩
    | succ d ih =>
      --> ih : ∃ r, f - r ∈ D d ∧ (∀ u ∈ D d, inner ℝ (ι r) (ι u) = 0) ∧ (a r) r - c * inner ℝ (ι r) (ι r) ≤ (a f) f - c * inner ℝ (ι f) (ι f)
      --> ⊢ ∃ r, f - r ∈ D (d + 1) ∧ (∀ u ∈ D (d + 1), inner ℝ (ι r) (ι u) = 0) ∧ …
      obtain ⟨r, h1, h2, h3⟩ := ih
      --> r : V;  h1 : f - r ∈ D d;  h2 : ∀ u ∈ D d, inner ℝ (ι r) (ι u) = 0
      --> h3 : (a r) r - c * inner ℝ (ι r) (ι r) ≤ (a f) f - c * inner ℝ (ι f) (ι f)
      have : FiniteDimensional ℝ ((D (d + 1)).map ι) := Module.Finite.iff_fg.2 ((fg _).map ι)
      obtain ⟨_, ⟨u, hu, rfl⟩, z, hz, e⟩ := ((D (d + 1)).map ι).exists_add_mem_mem_orthogonal (ι r)
      --> u : V;  hu : u ∈ ↑(D (d + 1));  z : H;  hz : z ∈ (Submodule.map ι (D (d + 1)))ᗮ;  e : ι r = ι u + z
      obtain ⟨s, rfl⟩ : ∃ s, r = u + s := ⟨r - u, by abel⟩
      obtain rfl : ι s = z := by simpa using e
      have o (v) (hv : v ∈ D (d + 1)) : inner ℝ (ι s) (ι v) = 0 := by
        rw [real_inner_comm]; /-> ⊢ inner ℝ (ι v) (ι s) = 0 -/ exact hz _ ⟨v, hv, rfl⟩
      refine ⟨s, by convert add_mem (mo d.le_succ h1) hu using 1; abel, o, le_trans ?_ h3⟩
      --> ⊢ (a s) s - c * inner ℝ (ι s) (ι s) ≤ (a (u + s)) (u + s) - c * inner ℝ (ι (u + s)) (ι (u + s))
      obtain ⟨l, hl, t⟩ := tri d
      --> l : ℝ;  hl : c ≤ l
      --> t : ∀ u ∈ D (d + 1), ∃ u' ∈ D d, ∀ (f : V), (a f) u = l * inner ℝ (ι f) (ι u) + inner ℝ (ι f) (ι u')
      obtain ⟨u', hu', t⟩ := t u hu
      --> u' : V;  hu' : u' ∈ D d;  t : ∀ (f : V), (a f) u = l * inner ℝ (ι f) (ι u) + inner ℝ (ι f) (ι u')
      have o1 := o u hu
      --> o1 : inner ℝ (ι s) (ι u) = 0
      have o2 := o u' (mo d.le_succ hu')
      --> o2 : inner ℝ (ι s) (ι u') = 0
      have o3 : inner ℝ (ι u) (ι u') = 0 := by simpa [inner_add_left, o2] using h2 u' hu'
      simp only [map_add, LinearMap.add_apply, inner_add_left, inner_add_right, sy u s, t, o1, o2, o3,
        real_inner_comm (ι s) (ι u)]
      --> ⊢ (a s) s - c * inner ℝ (ι s) (ι s) ≤ l * inner ℝ (ι u) (ι u) + 0 + (l * 0 + 0) + (l * 0 + 0 + (a s) s) - c * (inner ℝ (ι u) (ι u) + 0 + (0 + inner ℝ (ι s) (ι s)))
      nlinarith [real_inner_self_nonneg (x := ι u)]
  have top : (⨆ d, (D d).map ι).topologicalClosure = ⊤ := by
    rw [Submodule.topologicalClosure_eq_top_iff, Submodule.eq_bot_iff]
    --> ⊢ ∀ x ∈ (⨆ d, Submodule.map ι (D d))ᗮ, x = 0
    exact fun g hg => de g fun d u hu => hg _ (Submodule.mem_iSup_of_mem d ⟨u, hu, rfl⟩)
  have mem : ι f ∈ (⨆ d, (D d).map ι).topologicalClosure := top ▸ trivial
  have := closure_minimal (t := {g | c * inner ℝ (ι f) (ι f) ≤ a f f + c * inner ℝ (ι f - g) (ι f - g)})
    (fun g hg => ?_) (isClosed_le (by fun_prop) (by fun_prop)) mem
  --> this : ι f ∈ {g | c * inner ℝ (ι f) (ι f) ≤ (a f) f + c * inner ℝ (ι f - g) (ι f - g)}
  · simpa using this
  --> g : H;  hg : g ∈ ↑(⨆ d, Submodule.map ι (D d)).toAddSubmonoid
  --> ⊢ g ∈ {g | c * inner ℝ (ι f) (ι f) ≤ (a f) f + c * inner ℝ (ι f - g) (ι f - g)}
  obtain ⟨d, u, hu, rfl⟩ := (Submodule.mem_iSup_of_directed _
    (Monotone.directed_le fun _ _ h => Submodule.map_mono (mo h))).1 hg
  --> d : ℕ;  u : V;  hu : u ∈ ↑(D d);  hg : ι u ∈ ↑(⨆ d, Submodule.map ι (D d)).toAddSubmonoid
  --> ⊢ ι u ∈ {g | c * inner ℝ (ι f) (ι f) ≤ (a f) f + c * inner ℝ (ι f - g) (ι f - g)}
  obtain ⟨r, h1, h2, h3⟩ := key d
  --> r : V;  h1 : f - r ∈ D d;  h2 : ∀ u ∈ D d, inner ℝ (ι r) (ι u) = 0
  --> h3 : (a r) r - c * inner ℝ (ι r) (ι r) ≤ (a f) f - c * inner ℝ (ι f) (ι f)
  have o := h2 _ (sub_mem h1 hu)
  --> o : inner ℝ (ι r) (ι (f - r - u)) = 0
  show _ ≤ _ + c * inner ℝ (ι f - ι u) (ι f - ι u)
  --> ⊢ c * inner ℝ (ι f) (ι f) ≤ (a f) f + c * inner ℝ (ι f - ι u) (ι f - ι u)
  rw [show ι f - ι u = ι r + ι (f - r - u) by simp only [map_sub]; abel, real_inner_add_add_self, o]
  --> ⊢ c * inner ℝ (ι f) (ι f) ≤ (a f) f + c * (inner ℝ (ι r) (ι r) + 2 * 0 + inner ℝ (ι (f - r - u)) (ι (f - r - u)))
  nlinarith [real_inner_self_nonneg (x := ι (f - r - u)), ps r]

end Ion
end

/-! Newton's theorem on the potential of a spherical density. -/
noncomputable section
namespace Ion
open MeasureTheory Filter Topology Real Set
open scoped ENNReal

lemma plane (H : ℝ → ℝ≥0∞) (m : Measurable H) (z : ℝ) :
    ∫⁻ w : ℝ × ℝ, H √(z ^ 2 + w.1 ^ 2 + w.2 ^ 2) = ∫⁻ s in Ioi |z|, .ofReal (2 * π * s) * H s := by
  rw [← lintegral_comp_polarCoord_symm, polarCoord_target, Measure.volume_eq_prod, ← Measure.prod_restrict]
  --> ⊢ ∫⁻ (p : ℝ × ℝ), ENNReal.ofReal p.1 • H √(z ^ 2 + (↑polarCoord.symm p).1 ^ 2 + (↑polarCoord.symm p).2 ^ 2) ∂(volume.restrict (Ioi 0)).prod (volume.restrict (Ioo (-π) π)) = …
  have e (p : ℝ × ℝ) : z ^ 2 + (polarCoord.symm p).1 ^ 2 + (polarCoord.symm p).2 ^ 2 = z ^ 2 + p.1 ^ 2 := by
    simp only [polarCoord_symm_apply]; /-> ⊢ z ^ 2 + (p.1 * cos p.2) ^ 2 + (p.1 * sin p.2) ^ 2 = z ^ 2 + p.1 ^ 2 -/ linear_combination p.1 ^ 2 * cos_sq_add_sin_sq p.2
  simp only [e, smul_eq_mul]
  --> ⊢ ∫⁻ (p : ℝ × ℝ), ENNReal.ofReal p.1 * H √(z ^ 2 + p.1 ^ 2) ∂… = …
  rw [lintegral_prod _ (by fun_prop)]
  --> ⊢ ∫⁻ (x : ℝ) in Ioi 0, ∫⁻ (y : ℝ) in Ioo (-π) π, ENNReal.ofReal (x, y).1 * H √(z ^ 2 + (x, y).1 ^ 2) = …
  have im : (fun r => √(z ^ 2 + r ^ 2)) '' Ioi 0 = Ioi |z| := by
    ext s; constructor
    --> s : ℝ  ⊢ s ∈ (fun r => √(z ^ 2 + r ^ 2)) '' Ioi 0 → s ∈ Ioi |z|
    · rintro ⟨r, hr : 0 < r, rfl⟩
      --> r : ℝ;  hr : 0 < r  ⊢ (fun r => √(z ^ 2 + r ^ 2)) r ∈ Ioi |z|
      exact (lt_sqrt (abs_nonneg _)).2 (by simp [hr])
    --> s : ℝ  ⊢ s ∈ Ioi |z| → s ∈ (fun r => √(z ^ 2 + r ^ 2)) '' Ioi 0
    · intro (h : |z| < s)
      --> h : |z| < s
      have : 0 < s ^ 2 - z ^ 2 := by nlinarith [abs_nonneg z, sq_abs z]
      exact ⟨√(s ^ 2 - z ^ 2), sqrt_pos.2 this, by simp [sq_sqrt this.le, (abs_nonneg z).trans h.le]⟩
  rw [← im, lintegral_image_eq_lintegral_abs_deriv_mul measurableSet_Ioi (f' := fun r => r / √(z ^ 2 + r ^ 2))]
  --> ⊢ … = ∫⁻ (x : ℝ) in Ioi 0, ENNReal.ofReal |x / √(z ^ 2 + x ^ 2)| * (ENNReal.ofReal (2 * π * √(z ^ 2 + x ^ 2)) * H √(z ^ 2 + x ^ 2))
  · refine setLIntegral_congr_fun measurableSet_Ioi fun r (hr : 0 < r) => ?_
    --> r : ℝ;  hr : 0 < r
    --> ⊢ ∫⁻ (y : ℝ) in Ioo (-π) π, ENNReal.ofReal (r, y).1 * H √(z ^ 2 + (r, y).1 ^ 2) = ENNReal.ofReal |r / √(z ^ 2 + r ^ 2)| * (ENNReal.ofReal (2 * π * √(z ^ 2 + r ^ 2)) * H √(z ^ 2 + r ^ 2))
    simp only [lintegral_const, Measure.restrict_apply_univ, volume_Ioo]
    --> ⊢ ENNReal.ofReal r * H √(z ^ 2 + r ^ 2) * ENNReal.ofReal (π - -π) = …
    rw [mul_right_comm, ← mul_assoc, ← ENNReal.ofReal_mul hr.le, ← ENNReal.ofReal_mul (abs_nonneg _),
      abs_of_pos (by positivity)]
    --> ⊢ ENNReal.ofReal (r * (π - -π)) * H √(z ^ 2 + r ^ 2) = ENNReal.ofReal (r / √(z ^ 2 + r ^ 2) * (2 * π * √(z ^ 2 + r ^ 2))) * H √(z ^ 2 + r ^ 2)
    congr 2; field_simp; /-> ⊢ 1 - -1 = 2 -/ ring
  --> ⊢ ∀ x ∈ Ioi 0, HasDerivWithinAt (fun r => √(z ^ 2 + r ^ 2)) (x / √(z ^ 2 + x ^ 2)) (Ioi 0) x
  · intro r (hr : 0 < r)
    --> r : ℝ;  hr : 0 < r  ⊢ HasDerivWithinAt (fun r => √(z ^ 2 + r ^ 2)) (r / √(z ^ 2 + r ^ 2)) (Ioi 0) r
    refine ((((hasDerivAt_pow 2 r).const_add (z ^ 2)).sqrt (by positivity)).congr_deriv ?_).hasDerivWithinAt
    --> ⊢ ↑2 * r ^ (2 - 1) / (2 * √(z ^ 2 + r ^ 2)) = r / √(z ^ 2 + r ^ 2)
    simp [mul_div_mul_left]
  --> ⊢ InjOn (fun r => √(z ^ 2 + r ^ 2)) (Ioi 0)
  · intro r (hr : 0 < r) s (hs : 0 < s) h
    --> r : ℝ;  hr : 0 < r;  s : ℝ;  hs : 0 < s
    --> h : (fun r => √(z ^ 2 + r ^ 2)) r = (fun r => √(z ^ 2 + r ^ 2)) s  ⊢ r = s
    have := (sqrt_inj (by positivity) (by positivity)).1 h
    --> this : z ^ 2 + r ^ 2 = z ^ 2 + s ^ 2
    nlinarith

lemma axial (F : ℝ × ℝ → ℝ≥0∞) (m : Measurable F) :
    ∫⁻ y : Space, F (y 0, ‖y‖) = ∫⁻ s in Ioi 0, .ofReal (2 * π * s) * ∫⁻ z in Ioo (-s) s, F (z, s) := by
  have mp := ((MeasurePreserving.id (volume : Measure ℝ)).prod (volume_preserving_finTwoArrow ℝ)).comp
    ((volume_preserving_piFinSuccAbove (fun _ : Fin 3 => ℝ) 0).comp (PiLp.volume_preserving_ofLp (Fin 3)))
  --> mp : MeasurePreserving (Prod.map id ⇑MeasurableEquiv.finTwoArrow ∘ ⇑(MeasurableEquiv.piFinSuccAbove (fun x => ℝ) 0) ∘ WithLp.ofLp) volume (volume.prod volume)
  have e := mp.lintegral_comp (f := fun p => F (p.1, √(p.1 ^ 2 + p.2.1 ^ 2 + p.2.2 ^ 2))) (by fun_prop)
  refine Eq.trans (lintegral_congr fun y => ?_) (e.trans ?_)
  --> y : Space  ⊢ (long)
  · rw [← sqrt_sq (norm_nonneg y), nsq]; rfl
  --> ⊢ ∫⁻ (b : ℝ × ℝ × ℝ), F (b.1, √(b.1 ^ 2 + b.2.1 ^ 2 + b.2.2 ^ 2)) ∂volume.prod volume = …
  rw [lintegral_prod _ (by fun_prop)]
  --> ⊢ ∫⁻ (x : ℝ) (y : ℝ × ℝ), F ((x, y).1, √((x, y).1 ^ 2 + (x, y).2.1 ^ 2 + (x, y).2.2 ^ 2)) = …
  have (z : ℝ) := plane (fun s => F (z, s)) (by fun_prop) z
  --> this : ∀ (z : ℝ), ∫⁻ (w : ℝ × ℝ), F (z, √(z ^ 2 + w.1 ^ 2 + w.2 ^ 2)) = ∫⁻ (s : ℝ) in Ioi |z|, ENNReal.ofReal (2 * π * s) * F (z, s)
  simp only [this, ← lintegral_indicator measurableSet_Ioi, ← lintegral_indicator measurableSet_Ioo,
    indicator, Set.mem_Ioi, Set.mem_Ioo, ← abs_lt]
  --> ⊢ (∫⁻ (x : ℝ) (a : ℝ), if |x| < a then ENNReal.ofReal (2 * π * a) * F (x, a) else 0) = ∫⁻ (a : ℝ), if 0 < a then ENNReal.ofReal (2 * π * a) * ∫⁻ (a_1 : ℝ), if |a_1| < a then F (a_1, a) else 0 else 0
  rw [lintegral_lintegral_swap (Measurable.aemeasurable (Measurable.ite
    (measurableSet_lt measurable_fst.abs measurable_snd) (by fun_prop) measurable_const))]
  --> ⊢ (∫⁻ (y : ℝ) (x : ℝ), if |x| < y then ENNReal.ofReal (2 * π * y) * F (x, y) else 0) = …
  refine lintegral_congr fun s => ?_
  --> s : ℝ
  --> ⊢ (∫⁻ (x : ℝ), if |x| < s then ENNReal.ofReal (2 * π * s) * F (x, s) else 0) = if 0 < s then ENNReal.ofReal (2 * π * s) * ∫⁻ (a : ℝ), if |a| < s then F (a, s) else 0 else 0
  split_ifs with h
  --> h : 0 < s
  --> ⊢ (∫⁻ (x : ℝ), if |x| < s then ENNReal.ofReal (2 * π * s) * F (x, s) else 0) = ENNReal.ofReal (2 * π * s) * ∫⁻ (a : ℝ), if |a| < s then F (a, s) else 0
  · rw [← lintegral_const_mul' _ _ ENNReal.ofReal_ne_top]; /-> ⊢ … = ∫⁻ (a : ℝ), ENNReal.ofReal (2 * π * s) * if |a| < s then F (a, s) else 0 -/ simp only [mul_ite, mul_zero]
  --> h : ¬0 < s  ⊢ (∫⁻ (x : ℝ), if |x| < s then ENNReal.ofReal (2 * π * s) * F (x, s) else 0) = 0
  · have (z : ℝ) : ¬ |z| < s := fun k => h ((abs_nonneg z).trans_lt k)
    simp [this]

lemma shell {R s : ℝ} (hR : 0 < R) (hs : 0 < s) :
    ∫⁻ z in Ioo (-s) s, .ofReal (√(s ^ 2 - 2 * (R * z) + R ^ 2))⁻¹ = .ofReal (2 * min s R / R) := by
  have c : Continuous fun z => -√(s ^ 2 - 2 * (R * z) + R ^ 2) / R := by fun_prop
  have d (z) (hz : z ∈ Ioo (-s) s) :
      HasDerivAt (fun z => -√(s ^ 2 - 2 * (R * z) + R ^ 2) / R) (√(s ^ 2 - 2 * (R * z) + R ^ 2))⁻¹ z := by
    have p : 0 < s ^ 2 - 2 * (R * z) + R ^ 2 := by nlinarith [sq_nonneg (s - R), hz.2]
    refine (((((((hasDerivAt_id' z).const_mul R).const_mul 2).const_sub (s ^ 2)).add_const (R ^ 2)).sqrt
      p.ne').fun_neg.div_const R).congr_deriv ?_
    --> ⊢ -(-(2 * (R * 1)) / (2 * √(s ^ 2 - 2 * (R * z) + R ^ 2))) / R = (√(s ^ 2 - 2 * (R * z) + R ^ 2))⁻¹
    field_simp
  have i := intervalIntegral.integrableOn_deriv_of_nonneg c.continuousOn d fun _ _ => by positivity
  --> i : IntegrableOn (fun x => (√(s ^ 2 - 2 * (R * x) + R ^ 2))⁻¹) (Ioc (-s) s) volume
  have l : -s ≤ s := by linarith
  rw [restrict_Ioo_eq_restrict_Ioc, ← ofReal_integral_eq_lintegral_ofReal i (ae_of_all _ fun _ => by positivity),
    ← intervalIntegral.integral_of_le l, intervalIntegral.integral_eq_sub_of_hasDerivAt_of_le l c.continuousOn d
    ((intervalIntegrable_iff_integrableOn_Ioc_of_le l).2 i),
    show s ^ 2 - 2 * (R * s) + R ^ 2 = (s - R) ^ 2 by ring,
    show s ^ 2 - 2 * (R * -s) + R ^ 2 = (s + R) ^ 2 by ring, sqrt_sq_eq_abs, sqrt_sq (by positivity), ← sub_div]
  --> ⊢ ENNReal.ofReal ((-|s - R| - -(s + R)) / R) = ENNReal.ofReal (2 * min s R / R)
  congr 2; /-> ⊢ -|s - R| - -(s + R) = 2 * min s R -/ grind

lemma newton {g : ℝ → ℝ} (m : Measurable g) (p : ∀ r, 0 ≤ r → 0 ≤ g r) {x : Space} (hx : x ≠ 0) :
    ∫ y, g ‖y‖ / ‖y - x‖ = 4 * π / ‖x‖ * ∫ s in Ioi 0, s * g s * min s ‖x‖ := by
  have hR := norm_pos_iff.2 hx
  --> hR : 0 < ‖x‖
  obtain ⟨T, hT⟩ : ∃ T : Space ≃ₗᵢ[ℝ] Space, T (‖x‖ • ev 0) = x :=
    ⟨_, Submodule.reflection_sub (by simp [ev, norm_smul])⟩
  rw [← T.measurePreserving.integral_comp T.toHomeomorph.measurableEmbedding]
  --> ⊢ ∫ (x_1 : Space), g ‖T x_1‖ / ‖T x_1 - x‖ ∂volume = 4 * π / ‖x‖ * ∫ (s : ℝ) in Ioi 0, s * g s * min s ‖x‖
  generalize ‖x‖ = R at *
  --> R : ℝ;  hR : 0 < R;  hT : T (R • ev 0) = x
  --> ⊢ ∫ (x_1 : Space), g ‖T x_1‖ / ‖T x_1 - x‖ ∂volume = 4 * π / R * ∫ (s : ℝ) in Ioi 0, s * g s * min s R
  have e (y : Space) : ‖T y - x‖ = √(‖y‖ ^ 2 - 2 * (R * y 0) + R ^ 2) := by
    rw [← hT, ← map_sub, T.norm_map, ← sqrt_sq (norm_nonneg (y - _)), norm_sub_sq_real]
    --> ⊢ √(‖y‖ ^ 2 - 2 * inner ℝ y (R • ev 0) + ‖R • ev 0‖ ^ 2) = √(‖y‖ ^ 2 - 2 * (R * y.ofLp 0) + R ^ 2)
    simp [ev, norm_smul, inner_smul_right, EuclideanSpace.inner_single_right]
  simp only [e, T.norm_map]
  --> ⊢ ∫ (x : Space), g ‖x‖ / √(‖x‖ ^ 2 - 2 * (R * x.ofLp 0) + R ^ 2) ∂volume = …
  rw [← integral_const_mul, integral_eq_lintegral_of_nonneg_ae, integral_eq_lintegral_of_nonneg_ae]
  --> ⊢ (∫⁻ (a : Space), ENNReal.ofReal (g ‖a‖ / √(‖a‖ ^ 2 - 2 * (R * a.ofLp 0) + R ^ 2)) ∂volume).toReal = (∫⁻ (a : ℝ) in Ioi 0, ENNReal.ofReal (4 * π / R * (a * g a * min a R))).toReal
  · rw [axial (fun q => .ofReal (g q.2 / √(q.2 ^ 2 - 2 * (R * q.1) + R ^ 2))) (by fun_prop)]
    --> ⊢ (∫⁻ (s : ℝ) in Ioi 0, ENNReal.ofReal (2 * π * s) * ∫⁻ (z : ℝ) in Ioo (-s) s, ENNReal.ofReal (g (z, s).2 / √((z, s).2 ^ 2 - 2 * (R * (z, s).1) + R ^ 2))).toReal = …
    congr 1
    --> ⊢ ∫⁻ (s : ℝ) in Ioi 0, … = ∫⁻ (a : ℝ) in Ioi 0, …
    refine setLIntegral_congr_fun measurableSet_Ioi fun s (hs : 0 < s) => ?_
    --> s : ℝ;  hs : 0 < s  ⊢ … = ENNReal.ofReal (4 * π / R * (s * g s * min s R))
    simp only [div_eq_mul_inv (g s), ENNReal.ofReal_mul (p s hs.le)]
    --> ⊢ ENNReal.ofReal (2 * π * s) * ∫⁻ (z : ℝ) in Ioo (-s) s, ENNReal.ofReal (g s) * ENNReal.ofReal (√(s ^ 2 - 2 * (R * z) + R ^ 2))⁻¹ = …
    rw [lintegral_const_mul' _ _ ENNReal.ofReal_ne_top, shell hR hs, ← ENNReal.ofReal_mul (p s hs.le),
      ← ENNReal.ofReal_mul (by positivity)]
    --> ⊢ ENNReal.ofReal (2 * π * s * (g s * (2 * min s R / R))) = ENNReal.ofReal (4 * π / R * (s * g s * min s R))
    congr 1; /-> ⊢ 2 * π * s * (g s * (2 * min s R / R)) = 4 * π / R * (s * g s * min s R) -/ ring
  --> ⊢ 0 ≤ᵐ[volume.restrict (Ioi 0)] fun a => 4 * π / R * (a * g a * min a R)
  · filter_upwards [ae_restrict_mem measurableSet_Ioi] with s (hs : 0 < s)
    --> s : ℝ;  hs : 0 < s  ⊢ 0 s ≤ 4 * π / R * (s * g s * min s R)
    have := p s hs.le; /-> this : 0 ≤ g s -/ positivity
  --> ⊢ AEStronglyMeasurable (fun a => 4 * π / R * (a * g a * min a R)) (volume.restrict (Ioi 0))
  · exact Measurable.aestronglyMeasurable (by fun_prop)
  --> ⊢ 0 ≤ᵐ[volume] fun x => g ‖x‖ / √(‖x‖ ^ 2 - 2 * (R * x.ofLp 0) + R ^ 2)
  · exact ae_of_all _ fun y => div_nonneg (p _ (norm_nonneg _)) (sqrt_nonneg _)
  --> ⊢ AEStronglyMeasurable (fun x => g ‖x‖ / √(‖x‖ ^ 2 - 2 * (R * x.ofLp 0) + R ^ 2)) volume
  · exact Measurable.aestronglyMeasurable (by fun_prop)

lemma newton_rd (m : ℕ) {α : ℝ} (h : 0 < α) {x : Space} (hx : x ≠ 0) :
    ∫ y, rd m α ‖y‖ / ‖y - x‖ = 4 * π / ‖x‖ * (ga (m + 2) α -
      ∑ i ∈ Finset.range (m + 2), (m + 1).choose i * rd i α ‖x‖ * ga (m + 1 - i + 1) α) := by
  rw [newton (by unfold rd; fun_prop) (fun r _ => by unfold rd; positivity) hx]
  --> ⊢ 4 * π / ‖x‖ * ∫ (s : ℝ) in Ioi 0, s * rd m α s * min s ‖x‖ = …
  have hR := norm_pos_iff.2 hx
  --> hR : 0 < ‖x‖
  generalize ‖x‖ = R at *
  --> R : ℝ;  hR : 0 < R
  --> ⊢ 4 * π / R * ∫ (s : ℝ) in Ioi 0, s * rd m α s * min s R = 4 * π / R * (ga (m + 2) α - ∑ i ∈ Finset.range (m + 2), ↑((m + 1).choose i) * rd i α R * ga (m + 1 - i + 1) α)
  congr 1
  --> ⊢ … = ga (m + 2) α - …
  set F := fun t => ∑ i ∈ Finset.range (m + 2), (m + 1).choose i * rd i α R * rd (m + 1 - i + 1) α t with hF
  have i : IntegrableOn F (Ioi 0) := integrable_finsetSum _ fun _ _ => (rd_int _ h).const_mul _
  have v : ∫ t in Ioi 0, F t = _ := integral_finsetSum _ fun _ _ => (rd_int _ h).const_mul _
  --> v : ∫ (t : ℝ) in Ioi 0, F t = ∑ i ∈ Finset.range (m + 2), ∫ (a : ℝ) in Ioi 0, ↑((m + 1).choose i) * rd i α R * rd (m + 1 - i + 1) α a
  simp only [integral_const_mul, rd_val _ h] at v
  --> v : ∫ (t : ℝ) in Ioi 0, F t = ∑ x ∈ Finset.range (m + 2), ↑((m + 1).choose x) * rd x α R * ga (m + 1 - x + 1) α
  have e (t) : F t = (R + t) ^ (m + 1) * (t * exp (-(α * (R + t)))) := by
    rw [add_pow, Finset.sum_mul]
    --> ⊢ F t = ∑ i ∈ Finset.range (m + 1 + 1), R ^ i * t ^ (m + 1 - i) * ↑((m + 1).choose i) * (t * rexp (-(α * (R + t))))
    refine Finset.sum_congr rfl fun i _ => ?_
    --> i : ℕ;  x✝ : i ∈ Finset.range (m + 1 + 1)
    --> ⊢ ↑((m + 1).choose i) * rd i α R * rd (m + 1 - i + 1) α t = …
    simp only [rd, mul_add, neg_add, exp_add, pow_succ]; /-> ⊢ ↑((m + 1).choose i) * (R ^ i * rexp (-(α * R))) * (t ^ (m + 1 - i) * t * rexp (-(α * t))) = … * (t * (rexp (-(α * R)) * rexp (-(α * t)))) -/ ring
  rw [← v, ← rd_val _ h]
  --> ⊢ ∫ (s : ℝ) in Ioi 0, s * rd m α s * min s R = (∫ (r : ℝ) in Ioi 0, rd (m + 2) α r) - ∫ (t : ℝ) in Ioi 0, F t
  simp only [← integral_indicator measurableSet_Ioi]
  --> ⊢ ∫ (x : ℝ), (Ioi 0).indicator (fun s => s * rd m α s * min s R) x = (∫ (x : ℝ), (Ioi 0).indicator (rd (m + 2) α) x) - ∫ (x : ℝ), (Ioi 0).indicator F x
  rw [← integral_sub_right_eq_self ((Ioi 0).indicator F) R,
    ← integral_sub ((rd_int _ h).integrable_indicator measurableSet_Ioi)
    ((i.integrable_indicator measurableSet_Ioi).comp_sub_right R)]
  --> ⊢ … = ∫ (a : ℝ), (Ioi 0).indicator (rd (m + 2) α) a - (Ioi 0).indicator F (a - R)
  congr 1; ext s
  --> s : ℝ
  --> ⊢ (Ioi 0).indicator (fun s => s * rd m α s * min s R) s = (Ioi 0).indicator (rd (m + 2) α) s - (Ioi 0).indicator F (s - R)
  simp only [indicator, Set.mem_Ioi, e, sub_pos, add_sub_cancel, rd, min_def]
  --> ⊢ (if 0 < s then s * (s ^ m * rexp (-(α * s))) * if s ≤ R then s else R else 0) = (if 0 < s then s ^ (m + 2) * rexp (-(α * s)) else 0) - if R < s then s ^ (m + 1) * ((s - R) * rexp (-(α * s))) else 0
  split_ifs <;> first | (exfalso; linarith) | ring

end Ion
end

/-! The fourteen lowest states of hydrogen (with nuclear charge 6), and the gap above them. -/
noncomputable section
namespace Ion
open MeasureTheory Filter Topology Finset Real

def H1s : Submodule ℝ (NF Space × (Fin 3 → NF Space)) where
  carrier := {p | ∀ k, PD k p.1.1 (p.2 k).1}
  add_mem' h g k x hx := (h k x hx).fun_add (g k x hx)
  zero_mem' k x hx := hasDerivAt_const (0:ℝ) (0:ℝ)
  smul_mem' c _ h k x hx := (h k x hx).const_mul c

/-- Functions with their gradients. -/
def H1 : Type := H1s
instance : AddCommGroup H1 := inferInstanceAs (AddCommGroup H1s)
instance : Module ℝ H1 := inferInstanceAs (Module ℝ H1s)

def fn : H1 →ₗ[ℝ] NF Space := ⟨⟨fun f => f.1.1, fun _ _ => rfl⟩, fun _ _ => rfl⟩
def gr (k : Fin 3) : H1 →ₗ[ℝ] NF Space := ⟨⟨fun f => f.1.2 k, fun _ _ => rfl⟩, fun _ _ => rfl⟩
lemma H1.pd (f : H1) (k) : PD k (fn f).1 (gr k f).1 := f.2 k
def SS : H1 →ₗ[ℝ] H1 →ₗ[ℝ] ℝ := ip.compl₁₂ fn fn
def WW : H1 →ₗ[ℝ] H1 →ₗ[ℝ] ℝ := (wip (‖·‖) fun _ => Nice.div_norm).compl₁₂ fn fn
def KK : H1 →ₗ[ℝ] H1 →ₗ[ℝ] ℝ := ∑ k, ip.compl₁₂ (gr k) (gr k)
lemma SS_def (f g) : SS f g = ∫ x, (fn f).1 x * (fn g).1 x := ip_def _ _
lemma WW_def (f g) : WW f g = ∫ x, (fn f).1 x * (fn g).1 x / ‖x‖ := rfl
lemma KK_def (f g) : KK f g = ∑ k, ∫ x, (gr k f).1 x * (gr k g).1 x := by simp [KK, ip_def]
lemma SS_comm (f g) : SS f g = SS g f := by simp only [SS_def, mul_comm]
lemma WW_comm (f g) : WW f g = WW g f := by simp only [WW_def, mul_comm]
lemma KK_comm (f g) : KK f g = KK g f := by simp only [KK_def, mul_comm]

def Mg (a : Fin 3 → ℕ) (n : ℕ) (α : ℝ) : H1 :=
  if h : 0 < α ∧ dg a ≤ n then
    ⟨(⟨mono a n α, mono_nice a n h.1⟩, fun k => ⟨dm k a n α, dm_nice k a n h.1⟩), fun k => pd_mono k α (by omega)⟩
  else 0
lemma fn_Mg {a n α} (h : 0 < α) (l : dg a ≤ n) : (fn (Mg a n α)).1 = mono a n α := by
  rw [show Mg a n α = _ from dif_pos ⟨h, l⟩]; /-> ⊢ ↑(fn ⟨(⟨mono a n α, ⋯⟩, fun k => ⟨dm k a n α, ⋯⟩), ⋯⟩) = mono a n α -/ rfl
lemma gr_Mg {a n α} (h : 0 < α) (l : dg a ≤ n) (k) : (gr k (Mg a n α)).1 = dm k a n α := by
  rw [show Mg a n α = _ from dif_pos ⟨h, l⟩]; /-> ⊢ ↑((gr k) ⟨(⟨mono a n α, ⋯⟩, fun k => ⟨dm k a n α, ⋯⟩), ⋯⟩) = dm k a n α -/ rfl

def wm (f : H1) (α : ℝ) (a : Fin 3 → ℕ) (n : ℕ) : ℝ := ∫ x, (fn f).1 x * mono a n α x / ‖x‖
lemma wm_int (f : H1) {α : ℝ} (h : 0 < α) (a n) : Integrable fun x => (fn f).1 x * mono a n α x / ‖x‖ :=
  ((nf _).mul (mono_nice a n h)).div_norm
lemma WW_Mg {a n α} (h : 0 < α) (l : dg a ≤ n) (f) : WW f (Mg a n α) = wm f α a n := by
  rw [WW_def, fn_Mg h l, wm]
lemma SS_Mg {a n α} (h : 0 < α) (l : dg a ≤ n) (f) : SS f (Mg a n α) = wm f α a (n + 1) := by
  rw [SS_def, fn_Mg h l, wm]
  --> ⊢ ∫ (x : Space), ↑(fn f) x * mono a n α x = ∫ (x : Space), ↑(fn f) x * mono a (n + 1) α x / ‖x‖
  refine integral_congr_ae (ae_ne0.mono fun x hx => ?_)
  --> x : Space;  hx : x ≠ 0
  --> ⊢ (fun x => ↑(fn f) x * mono a n α x) x = (fun x => ↑(fn f) x * mono a (n + 1) α x / ‖x‖) x
  have := norm_ne_zero_iff.2 hx
  --> this : ‖x‖ ≠ 0
  simp only [mono_succ]; /-> ⊢ ↑(fn f) x * mono a n α x = ↑(fn f) x * (‖x‖ * mono a n α x) / ‖x‖ -/ field_simp

def ddm (k : Fin 3) (a : Fin 3 → ℕ) (n : ℕ) (α : ℝ) (x : Space) : ℝ :=
  a k * Dm k (a - ee k) (n - 1) α x + ((n : ℝ) - dg a) * Dm k (a + ee k) (n - 1) α x
    - α * Dm k (a + ee k) n α x

lemma ddm_eq (k) {a n} (l : dg a ≤ n) (α x) : ddm k a n α x =
    a k * (a k - 1) * mono (a - ee k - ee k) (n - 1) α x
    + (n - dg a) * (2 * a k + 1 + (n - dg a - 2) * om k x ^ 2) * mono a (n - 1) α x
    - α * (2 * a k + 1 + (2 * (n - dg a) - 1) * om k x ^ 2) * mono a n α x
    + α ^ 2 * om k x ^ 2 * mono a (n + 1) α x := by
  unfold ddm Dm
  rcases n with _ | n
  --> l : dg a ≤ 0  ⊢ (long)
  · obtain rfl := dg_zero (Nat.le_zero.1 l)
    --> l : dg 0 ≤ 0  ⊢ (long)
    simp only [add_sub_ee, mono_ee, dg_add, dg_ee]; simp [dg]; /-> ⊢ -(α * (mono 0 0 α x + -(om k x * (om k x * mono 0 0 α x)) - α * (om k x * (om k x * mono 0 1 α x)))) = -(α * (1 + -om k x ^ 2) * mono 0 0 α x) + α ^ 2 * om k x ^ 2 * mono 0 1 α x -/ ring
  --> l : dg a ≤ n + 1  ⊢ (long)
  by_cases h : a k = 0
  --> h : a k = 0  ⊢ (long)
  · simp only [add_sub_ee, mono_ee, dg_add, dg_ee]; simp [h]; ring
  --> h : ¬a k = 0  ⊢ (long)
  · obtain ⟨b, rfl⟩ := ex_ee h
    --> b : Fin 3 → ℕ;  l : dg (b + ee k) ≤ n + 1;  h : ¬(b + ee k) k = 0  ⊢ (long)
    simp only [add_sub_ee, mono_ee, dg_add, dg_ee]; simp; ring

lemma KK_Mg {a n α} (h : 0 < α) (l : dg a ≤ n) (f) : KK f (Mg a n α) =
    2 * α * (n + 1) * wm f α a n - α ^ 2 * wm f α a (n + 1) - (n - dg a) * (n + dg a + 1) * wm f α a (n - 1)
    - ∑ k, a k * (a k - 1) * wm f α (a - ee k - ee k) (n - 1) := by
  have N (k) : Nice (ddm k a n α) := by unfold ddm Dm; fun_prop (disch := assumption)
  have I (k) := ((nf (fn f)).mul (N k)).div_norm
  --> I : ∀ (k : Fin 3), Integrable (fun y => ↑(fn f) y * ddm k a n α y / ‖y‖) volume
  have e (k) : ∫ x, (gr k f).1 x * dm k a n α x = -∫ x, (fn f).1 x * ddm k a n α x / ‖x‖ := by
    have p : PD k (dm k a n α) fun x => ddm k a n α x / ‖x‖ := fun x hx =>
      ((((pd_Dm k _ _ α x hx).const_mul _).fun_add ((pd_Dm k _ _ α x hx).const_mul _)).fun_sub
        ((pd_Dm k _ _ α x hx).const_mul _)).congr_deriv (by simp only [ddm]; /-> x : Space;  hx : x ≠ 0  ⊢ ↑(a k) * (Dm k (a - ee k) (n - 1) α x / ‖x‖) + (↑n - ↑(dg a)) * (Dm k (a + ee k) (n - 1) α x / ‖x‖) - α * (Dm k (a + ee k) n α x / ‖x‖) = (↑(a k) * Dm k (a - ee k) (n - 1) α x + (↑n - ↑(dg a)) * Dm k (a + ee k) (n - 1) α x - α * Dm k (a + ee k) n α x) / ‖x‖ -/ ring)
    have q := (f.pd k).mul p
    --> q : PD k (fun x => ↑(fn f) x * dm k a n α x) fun x => ↑((gr k) f) x * dm k a n α x + ↑(fn f) x * (ddm k a n α x / ‖x‖)
    simp only [← mul_div_assoc] at q
    --> q : PD k (fun x => ↑(fn f) x * dm k a n α x) fun x => ↑((gr k) f) x * dm k a n α x + ↑(fn f) x * ddm k a n α x / ‖x‖
    have n1 := (nf (gr k f)).mul (dm_nice k a n h)
    --> n1 : Nice fun x => ↑((gr k) f) x * dm k a n α x
    rw [eq_neg_iff_add_eq_zero, ← integral_add n1.int (I k)]
    --> ⊢ ∫ (a_1 : Space), ↑((gr k) f) a_1 * dm k a n α a_1 + ↑(fn f) a_1 * ddm k a n α a_1 / ‖a_1‖ = 0
    exact ibp (ev k) 0 ((nf (fn f)).mul (dm_nice k a n h)).int (n1.int.add (I k))
      (n1.meas.add (((nf (fn f)).mul (N k)).meas.div measurable_norm)) fun x hx _ => q x hx
  simp only [KK_def, gr_Mg h l, e, sum_neg_distrib, wm, ← integral_const_mul]
  have J (c : ℝ) (a n) := (wm_int f h a n).const_mul c
  --> J : ∀ (c : ℝ) (a : Fin 3 → ℕ) (n : ℕ), Integrable (fun x => c * (↑(fn f) x * mono a n α x / ‖x‖)) volume
  --> ⊢ (long)
  rw [← integral_finsetSum _ fun k _ => I k, ← integral_finsetSum _ fun k _ => J _ _ _,
    ← integral_sub (J _ _ _) (J _ _ _), ← integral_sub ((J _ _ _).sub' (J _ _ _)) (J _ _ _),
    ← integral_sub (((J _ _ _).sub' (J _ _ _)).sub' (J _ _ _)) (integrable_finsetSum _ fun k _ => J _ _ _),
    ← integral_neg]
  --> ⊢ ∫ (a_1 : Space), -∑ i, ↑(fn f) a_1 * ddm i a n α a_1 / ‖a_1‖ = ∫ (a_1 : Space), 2 * α * (↑n + 1) * (↑(fn f) a_1 * mono a n α a_1 / ‖a_1‖) - α ^ 2 * (↑(fn f) a_1 * mono a (n + 1) α a_1 / ‖a_1‖) - (↑n - ↑(dg a)) * (↑n + ↑(dg a) + 1) * (↑(fn f) a_1 * mono a (n - 1) α a_1 / ‖a_1‖) - ∑ i, ↑(a i) * (↑(a i) - 1) * (↑(fn f) a_1 * mono (a - ee i - ee i) (n - 1) α a_1 / ‖a_1‖)
  refine integral_congr_ae (ae_ne0.mono fun x hx => ?_)
  --> x : Space;  hx : x ≠ 0  ⊢ (fun a_1 => …) x = (fun a_1 => …) x
  simp only [ddm_eq _ l, Fin.sum_univ_three, eq_sub_of_add_eq' (om_sq hx), dg]
  push_cast; ring

lemma memL2 {f : Space → ℝ} (h : Nice f) : MemLp (fun x => f x / √‖x‖) 2 := by
  refine (memLp_two_iff_integrable_sq (h.meas.div (by fun_prop)).aestronglyMeasurable).2 ?_
  --> ⊢ Integrable (fun x => (f / fun x => √‖x‖) x ^ 2) volume
  simpa [div_pow] using h.sq.div_norm

def toL2 : H1 →ₗ[ℝ] Lp ℝ 2 (volume : Measure Space) where
  toFun f := (memL2 (nf (fn f))).toLp
  map_add' f g := by rw [← MemLp.toLp_add]; /-> ⊢ MemLp.toLp (fun x => ↑(fn (f + g)) x / √‖x‖) ⋯ = MemLp.toLp ((fun x => ↑(fn f) x / √‖x‖) + fun x => ↑(fn g) x / √‖x‖) ⋯ -/ exact MemLp.toLp_congr _ _ (ae_of_all _ fun x => add_div _ _ _)
  map_smul' c f := by
    --> ⊢ MemLp.toLp (fun x => ↑(fn (c • f)) x / √‖x‖) ⋯ = (RingHom.id ℝ) c • MemLp.toLp (fun x => ↑(fn f) x / √‖x‖) ⋯
    rw [← MemLp.toLp_const_smul]; /-> ⊢ MemLp.toLp (fun x => ↑(fn (c • f)) x / √‖x‖) ⋯ = MemLp.toLp ((RingHom.id ℝ) c • fun x => ↑(fn f) x / √‖x‖) ⋯ -/ exact MemLp.toLp_congr _ _ (ae_of_all _ fun x => mul_div_assoc _ _ _)

lemma toL2_ae (f) : toL2 f =ᵐ[volume] fun x => (fn f).1 x / √‖x‖ := (memL2 (nf (fn f))).coeFn_toLp
lemma toL2_inner (f g) : inner ℝ (toL2 f) (toL2 g) = WW f g := by
  rw [L2.inner_def, WW_def]
  --> ⊢ ∫ (a : Space), inner ℝ (↑↑(toL2 f) a) (↑↑(toL2 g) a) = ∫ (x : Space), ↑(fn f) x * ↑(fn g) x / ‖x‖
  refine integral_congr_ae ?_
  --> ⊢ (fun a => inner ℝ (↑↑(toL2 f) a) (↑↑(toL2 g) a)) =ᵐ[volume] fun x => ↑(fn f) x * ↑(fn g) x / ‖x‖
  filter_upwards [toL2_ae f, toL2_ae g] with x h k
  --> x : Space;  h : ↑↑(toL2 f) x = ↑(fn f) x / √‖x‖;  k : ↑↑(toL2 g) x = ↑(fn g) x / √‖x‖
  --> ⊢ inner ℝ (↑↑(toL2 f) x) (↑↑(toL2 g) x) = ↑(fn f) x * ↑(fn g) x / ‖x‖
  simp [h, k, div_mul_div_comm, mul_comm]

lemma dense_Mg (g : Lp ℝ 2 (volume : Measure Space))
    (z : ∀ a, inner ℝ (toL2 (Mg a (dg a) (3 / 2))) g = 0) : g = 0 := by
  have I (a n) {α : ℝ} (h : 0 < α) : Integrable fun x => g x * (mono a n α x / √‖x‖) :=
    (Lp.memLp g).integrable_mul (memL2 (mono_nice a n h))
  have p : (0:ℝ) < 3 / 2 := by norm_num
  have key (u : Space) (n : ℕ) : ∀ a, Integrable (fun x => g x * (mono a (dg a) (3 / 2) x / √‖x‖) * inner ℝ x u ^ n)
      ∧ ∫ x, g x * (mono a (dg a) (3 / 2) x / √‖x‖) * inner ℝ x u ^ n = 0 := by
    induction n with
    | zero =>
      --> ⊢ ∀ (a : Fin 3 → ℕ), Integrable (fun x => … * inner ℝ x u ^ 0) volume ∧ ∫ (x : Space), … * inner ℝ x u ^ 0 = 0
      intro a
      --> a : Fin 3 → ℕ
      simp only [pow_zero, mul_one]
      --> ⊢ Integrable (fun x => …) volume ∧ ∫ (x : Space), … = 0
      refine ⟨I _ _ p, Eq.trans (integral_congr_ae ?_) ((L2.inner_def _ _).symm.trans (z a))⟩
      --> ⊢ … =ᵐ[volume] fun a_1 => inner ℝ (↑↑(toL2 (Mg a (dg a) (3 / 2))) a_1) (↑↑g a_1)
      filter_upwards [toL2_ae (Mg a (dg a) (3 / 2))] with x h
      --> x : Space;  h : ↑↑(toL2 (Mg a (dg a) (3 / 2))) x = ↑(fn (Mg a (dg a) (3 / 2))) x / √‖x‖
      --> ⊢ ↑↑g x * (mono a (dg a) (3 / 2) x / √‖x‖) = inner ℝ (↑↑(toL2 (Mg a (dg a) (3 / 2))) x) (↑↑g x)
      simp [h, fn_Mg p le_rfl]
    | succ n ih =>
      --> ih : ∀ (a : Fin 3 → ℕ), Integrable (fun x => ↑↑g x * (mono a (dg a) (3 / 2) x / √‖x‖) * inner ℝ x u ^ n) volume ∧ ∫ (x : Space), ↑↑g x * (mono a (dg a) (3 / 2) x / √‖x‖) * inner ℝ x u ^ n = 0
      --> ⊢ ∀ (a : Fin 3 → ℕ), Integrable (fun x => … * inner ℝ x u ^ (n + 1)) volume ∧ ∫ (x : Space), … * inner ℝ x u ^ (n + 1) = 0
      intro a
      --> a : Fin 3 → ℕ
      have e (x : Space) : g x * (mono a (dg a) (3 / 2) x / √‖x‖) * inner ℝ x u ^ (n + 1) =
          ∑ k, u k * (g x * (mono (a + ee k) (dg (a + ee k)) (3 / 2) x / √‖x‖) * inner ℝ x u ^ n) := by
        by_cases hx : ‖x‖ = 0
        --> hx : ‖x‖ = 0
        · simp [hx]
        --> hx : ¬‖x‖ = 0
        rw [pow_succ]; generalize inner ℝ x u ^ n = c
        --> c : ℝ  ⊢ … * (c * inner ℝ x u) = ∑ k, u.ofLp k * (… * c)
        simp only [dg_add, dg_ee, mono_ee, mono_succ, om, PiLp.inner_apply, mul_sum]
        --> ⊢ ∑ i, … * (c * inner ℝ (x.ofLp i) (u.ofLp i)) = ∑ x_1, u.ofLp x_1 * (↑↑g x * (‖x‖ * (x.ofLp x_1 / ‖x‖ * mono a (dg a) (3 / 2) x) / √‖x‖) * c)
        refine sum_congr rfl fun k _ => ?_
        --> k : Fin 3;  x✝ : k ∈ univ
        --> ⊢ … * (c * inner ℝ (x.ofLp k) (u.ofLp k)) = u.ofLp k * (↑↑g x * (‖x‖ * (x.ofLp k / ‖x‖ * mono a (dg a) (3 / 2) x) / √‖x‖) * c)
        simp; /-> ⊢ … * (c * (u.ofLp k * x.ofLp k)) = … -/ field_simp
      simp only [e]
      --> ⊢ Integrable (fun x => ∑ x_1, u.ofLp x_1 * (↑↑g x * (mono (a + ee x_1) (dg (a + ee x_1)) (3 / 2) x / √‖x‖) * inner ℝ x u ^ n)) volume ∧ ∫ (x : Space), ∑ x_1, u.ofLp x_1 * (↑↑g x * (mono (a + ee x_1) (dg (a + ee x_1)) (3 / 2) x / √‖x‖) * inner ℝ x u ^ n) = 0
      refine ⟨integrable_finsetSum _ fun k _ => (ih _).1.const_mul _, ?_⟩
      --> ⊢ ∫ (x : Space), ∑ x_1, u.ofLp x_1 * (↑↑g x * (mono (a + ee x_1) (dg (a + ee x_1)) (3 / 2) x / √‖x‖) * inner ℝ x u ^ n) = 0
      rw [integral_finsetSum _ fun k _ => (ih _).1.const_mul _]
      --> ⊢ ∑ i, ∫ (a_1 : Space), u.ofLp i * (↑↑g a_1 * (mono (a + ee i) (dg (a + ee i)) (3 / 2) a_1 / √‖a_1‖) * inner ℝ a_1 u ^ n) ∂volume = 0
      simp only [integral_const_mul, (ih _).2, mul_zero, sum_const_zero]
  have := moments_zero (G := fun x => g x * (mono 0 0 (3 / 2) x / √‖x‖))
    ((Lp.stronglyMeasurable g).measurable.mul ((mono_nice _ _ p).meas.div (by fun_prop)))
    ((I 0 0 one_half_pos).congr (ae_of_all _ fun x => by
      --> x : Space
      --> ⊢ (fun x => ↑↑g x * (mono 0 0 (1 / 2) x / √‖x‖)) x = (fun x => rexp ‖x‖ * (↑↑g x * (mono 0 0 (3 / 2) x / √‖x‖))) x
      simp only [mono, rd]
      --> ⊢ ↑↑g x * (ang 0 x * (‖x‖ ^ 0 * rexp (-(1 / 2 * ‖x‖))) / √‖x‖) = rexp ‖x‖ * (↑↑g x * (ang 0 x * (‖x‖ ^ 0 * rexp (-(3 / 2 * ‖x‖))) / √‖x‖))
      rw [show -(1 / 2 * ‖x‖) = ‖x‖ + -(3 / 2 * ‖x‖) by ring, exp_add]; ring)) fun u n => (key u n 0).2
  --> this : (fun x => ↑↑g x * (mono 0 0 (3 / 2) x / √‖x‖)) =ᵐ[volume] 0
  rw [Lp.eq_zero_iff_ae_eq_zero]
  --> ⊢ ↑↑g =ᵐ[volume] 0
  filter_upwards [this, ae_ne0] with x h hx
  --> x : Space;  h : ↑↑g x * (mono 0 0 (3 / 2) x / √‖x‖) = 0 x;  hx : x ≠ 0  ⊢ ↑↑g x = 0 x
  simpa [mono, rd, hx] using h

/-- Twice the energy, measured from the fourth level. -/
def QQ : H1 →ₗ[ℝ] H1 →ₗ[ℝ] ℝ := KK + (9 / 4 : ℝ) • SS + (-12 : ℝ) • WW
lemma QQ_def (f g) : QQ f g = KK f g + 9 / 4 * SS f g + -12 * WW f g := rfl

lemma sturm (f : H1) (hf : ∀ a n, dg a ≤ n → n < 3 → wm f (3 / 2) a n = 0) : 0 ≤ QQ f f := by
  have p : (0:ℝ) < 3 / 2 := by norm_num
  let D (d : ℕ) := Submodule.span ℝ ((fun q : (Fin 3 → ℕ) × ℕ => Mg q.1 q.2 (3 / 2)) '' {q | dg q.1 ≤ q.2 ∧ q.2 < d + 3})
  have mem {a n d} (h : dg a ≤ n ∧ n < d + 3) : Mg a n (3 / 2) ∈ D d := Submodule.subset_span ⟨(a, n), h, rfl⟩
  have := flag_bound toL2 (KK + (9 / 4 : ℝ) • SS) (fun f g => by simp [KK_comm f g, SS_comm f g])
    (fun f => by simp [KK_def, SS_def, ← pow_two]; positivity) D ?_ ?_ 12 (by norm_num) ?_
    (fun g h => dense_Mg g fun a => h (dg a) _ (mem (by omega))) f ?_
  --> this : 12 * inner ℝ (toL2 f) (toL2 f) ≤ ((KK + (9 / 4) • SS) f) f
  · simp only [toL2_inner, LinearMap.add_apply, LinearMap.smul_apply, smul_eq_mul] at this
    --> this : 12 * (WW f) f ≤ (KK f) f + 9 / 4 * (SS f) f
    rw [QQ_def]; /-> ⊢ 0 ≤ (KK f) f + 9 / 4 * (SS f) f + -12 * (WW f) f -/ linarith
  --> ⊢ ∀ (d : ℕ), (D d).FG
  · refine fun d => Submodule.fg_span (Set.Finite.image _ 
      (((Set.finite_Iic (fun _ : Fin 3 => d + 3)).prod (Set.finite_Iic (d + 3))).subset ?_))
    --> d : ℕ  ⊢ {q | dg q.1 ≤ q.2 ∧ q.2 < d + 3} ⊆ (Set.Iic fun x => d + 3) ×ˢ Set.Iic (d + 3)
    rintro ⟨a, n⟩ ⟨h, k⟩
    --> a : Fin 3 → ℕ;  n : ℕ;  h : dg (a, n).1 ≤ (a, n).2;  k : (a, n).2 < d + 3
    --> ⊢ (a, n) ∈ (Set.Iic fun x => d + 3) ×ˢ Set.Iic (d + 3)
    simp only [dg] at h k
    --> h : a 0 + a 1 + a 2 ≤ n;  k : n < d + 3
    exact ⟨fun i => by fin_cases i <;> simp <;> omega, k.le⟩
  --> ⊢ Monotone D
  · exact fun d e h => Submodule.span_mono (Set.image_mono fun q k => ⟨k.1, by have := k.2; /-> d e : ℕ;  h : d ≤ e;  q : (Fin 3 → ℕ) × ℕ;  k : q ∈ {q | dg q.1 ≤ q.2 ∧ q.2 < d + 3};  this : q.2 < d + 3  ⊢ q.2 < e + 3 -/ omega⟩)
  --> ⊢ ∀ (d : ℕ), ∃ l, 12 ≤ l ∧ ∀ u ∈ D (d + 1), ∃ u' ∈ D d, ∀ (f : H1), ((KK + (9 / 4) • SS) f) u = l * inner ℝ (toL2 f) (toL2 u) + inner ℝ (toL2 f) (toL2 u')
  · refine fun d => ⟨3 * d + 12, by simp, fun u hu => ?_⟩
    --> d : ℕ;  u : H1;  hu : u ∈ D (d + 1)
    --> ⊢ ∃ u' ∈ D d, ∀ (f : H1), ((KK + (9 / 4) • SS) f) u = (3 * ↑d + 12) * inner ℝ (toL2 f) (toL2 u) + inner ℝ (toL2 f) (toL2 u')
    simp only [toL2_inner, LinearMap.add_apply, LinearMap.smul_apply, smul_eq_mul]
    --> ⊢ ∃ u' ∈ D d, ∀ (f : H1), (KK f) u + 9 / 4 * (SS f) u = (3 * ↑d + 12) * (WW f) u + (WW f) u'
    induction hu using Submodule.span_induction with
    --> ⊢ ∃ u' ∈ D d, ∀ (f : H1), (KK f) 0 + 9 / 4 * (SS f) 0 = (3 * ↑d + 12) * (WW f) 0 + (WW f) u'
    | zero => exact ⟨0, zero_mem _, by simp⟩
    | add u v _ _ h k =>
      --> v : H1
      --> hx✝ : u ∈ Submodule.span ℝ ((fun q => Mg q.1 q.2 (3 / 2)) '' {q | dg q.1 ≤ q.2 ∧ q.2 < d + 1 + 3})
      --> hy✝ : v ∈ Submodule.span ℝ ((fun q => Mg q.1 q.2 (3 / 2)) '' {q | dg q.1 ≤ q.2 ∧ q.2 < d + 1 + 3})
      --> h : ∃ u' ∈ D d, ∀ (f : H1), (KK f) u + 9 / 4 * (SS f) u = (3 * ↑d + 12) * (WW f) u + (WW f) u'
      --> k : ∃ u' ∈ D d, ∀ (f : H1), (KK f) v + 9 / 4 * (SS f) v = (3 * ↑d + 12) * (WW f) v + (WW f) u'
      --> ⊢ ∃ u' ∈ D d, ∀ (f : H1), (KK f) (u + v) + 9 / 4 * (SS f) (u + v) = (3 * ↑d + 12) * (WW f) (u + v) + (WW f) u'
      obtain ⟨u', m, h⟩ := h; obtain ⟨v', m', k⟩ := k
      --> u' : H1;  m : u' ∈ D d
      --> h : ∀ (f : H1), (KK f) u + 9 / 4 * (SS f) u = (3 * ↑d + 12) * (WW f) u + (WW f) u';  v' : H1
      --> m' : v' ∈ D d;  k : ∀ (f : H1), (KK f) v + 9 / 4 * (SS f) v = (3 * ↑d + 12) * (WW f) v + (WW f) v'
      exact ⟨u' + v', add_mem m m', fun f => by simp only [map_add]; /-> hf : ∀ (a : Fin 3 → ℕ) (n : ℕ), dg a ≤ n → n < 3 → wm f✝ (3 / 2) a n = 0  ⊢ (KK f) u + (KK f) v + 9 / 4 * ((SS f) u + (SS f) v) = (3 * ↑d + 12) * ((WW f) u + (WW f) v) + ((WW f) u' + (WW f) v') -/ linear_combination h f + k f⟩
    | smul c u _ h =>
      --> c : ℝ
      --> hx✝ : u ∈ Submodule.span ℝ ((fun q => Mg q.1 q.2 (3 / 2)) '' {q | dg q.1 ≤ q.2 ∧ q.2 < d + 1 + 3})
      --> h : ∃ u' ∈ D d, ∀ (f : H1), (KK f) u + 9 / 4 * (SS f) u = (3 * ↑d + 12) * (WW f) u + (WW f) u'
      --> ⊢ ∃ u' ∈ D d, ∀ (f : H1), (KK f) (c • u) + 9 / 4 * (SS f) (c • u) = (3 * ↑d + 12) * (WW f) (c • u) + (WW f) u'
      obtain ⟨u', m, h⟩ := h
      --> u' : H1;  m : u' ∈ D d
      --> h : ∀ (f : H1), (KK f) u + 9 / 4 * (SS f) u = (3 * ↑d + 12) * (WW f) u + (WW f) u'
      exact ⟨c • u', Submodule.smul_mem _ _ m, fun f => by
        --> hf : ∀ (a : Fin 3 → ℕ) (n : ℕ), dg a ≤ n → n < 3 → wm f✝ (3 / 2) a n = 0
        --> ⊢ (KK f) (c • u) + 9 / 4 * (SS f) (c • u) = (3 * ↑d + 12) * (WW f) (c • u) + (WW f) (c • u')
        simp only [map_smul, smul_eq_mul]; /-> ⊢ c * (KK f) u + 9 / 4 * (c * (SS f) u) = (3 * ↑d + 12) * (c * (WW f) u) + c * (WW f) u' -/ linear_combination c * h f⟩
    | mem u h =>
      --> h : u ∈ (fun q => Mg q.1 q.2 (3 / 2)) '' {q | dg q.1 ≤ q.2 ∧ q.2 < d + 1 + 3}
      obtain ⟨⟨a, n⟩, ⟨l : dg a ≤ n, k : n < _⟩, rfl⟩ := h
      --> a : Fin 3 → ℕ;  n : ℕ;  l : dg a ≤ n;  k : n < d + 1 + 3
      --> ⊢ ∃ u' ∈ D d, ∀ (f : H1), (KK f) ((fun q => Mg q.1 q.2 (3 / 2)) (a, n)) + 9 / 4 * (SS f) ((fun q => Mg q.1 q.2 (3 / 2)) (a, n)) = (3 * ↑d + 12) * (WW f) ((fun q => Mg q.1 q.2 (3 / 2)) (a, n)) + (WW f) u'
      have ex (c : ℝ) (a n) (h : c ≠ 0 → dg a ≤ n ∧ n < d + 3) : ∃ u ∈ D d, ∀ f, WW f u = c * wm f (3 / 2) a n := by
        by_cases z : c = 0
        --> z : c = 0
        · exact ⟨0, zero_mem _, by simp [z]⟩
        --> z : ¬c = 0
        · exact ⟨_, Submodule.smul_mem _ c (mem (h z)), by simp [WW_Mg p (h z).1]⟩
      obtain ⟨u1, m1, h1⟩ := ex (n - (d + 3 : ℕ)) a n fun h => by
        --> h : ↑n - ↑(d + 3) ≠ 0  ⊢ dg a ≤ n ∧ n < d + 3
        rw [sub_ne_zero, Ne, Nat.cast_inj] at h; /-> h : ¬n = d + 3 -/ omega
      --> u1 : H1;  m1 : u1 ∈ D d;  h1 : ∀ (f : H1), (WW f) u1 = (↑n - ↑(d + 3)) * wm f (3 / 2) a n
      obtain ⟨u2, m2, h2⟩ := ex ((n - dg a) * (n + dg a + 1)) a (n - 1) fun h => by
        --> h : (↑n - ↑(dg a)) * (↑n + ↑(dg a) + 1) ≠ 0  ⊢ dg a ≤ n - 1 ∧ n - 1 < d + 3
        have h := left_ne_zero_of_mul h
        --> h : ↑n - ↑(dg a) ≠ 0
        rw [sub_ne_zero, Ne, Nat.cast_inj] at h; /-> h : ¬n = dg a -/ omega
      --> u2 : H1;  m2 : u2 ∈ D d
      --> h2 : ∀ (f : H1), (WW f) u2 = (↑n - ↑(dg a)) * (↑n + ↑(dg a) + 1) * wm f (3 / 2) a (n - 1)
      choose u3 m3 h3 using fun k => ex (a k * (a k - 1)) (a - ee k - ee k) (n - 1) fun h => by
        --> k : Fin 3;  h : ↑(a k) * (↑(a k) - 1) ≠ 0  ⊢ dg (a - ee k - ee k) ≤ n - 1 ∧ n - 1 < d + 3
        obtain ⟨b, rfl⟩ := ex_ee (a := a) (k := k) (by simpa using left_ne_zero_of_mul h)
        --> b : Fin 3 → ℕ;  l : dg (b + ee k) ≤ n
        --> h1 : ∀ (f : H1), (WW f) u1 = (↑n - ↑(d + 3)) * wm f (3 / 2) (b + ee k) n
        --> h2 : ∀ (f : H1), (WW f) u2 = (↑n - ↑(dg (b + ee k))) * (↑n + ↑(dg (b + ee k)) + 1) * wm f (3 / 2) (b + ee k) (n - 1)
        --> h : ↑((b + ee k) k) * (↑((b + ee k) k) - 1) ≠ 0
        --> ⊢ dg (b + ee k - ee k - ee k) ≤ n - 1 ∧ n - 1 < d + 3
        obtain ⟨c, rfl⟩ := ex_ee (a := b) (k := k) (by simpa using right_ne_zero_of_mul h)
        --> c : Fin 3 → ℕ;  l : dg (c + ee k + ee k) ≤ n
        --> h1 : ∀ (f : H1), (WW f) u1 = (↑n - ↑(d + 3)) * wm f (3 / 2) (c + ee k + ee k) n
        --> h2 : ∀ (f : H1), (WW f) u2 = (↑n - ↑(dg (c + ee k + ee k))) * (↑n + ↑(dg (c + ee k + ee k)) + 1) * wm f (3 / 2) (c + ee k + ee k) (n - 1)
        --> h : ↑((c + ee k + ee k) k) * (↑((c + ee k + ee k) k) - 1) ≠ 0
        --> ⊢ dg (c + ee k + ee k - ee k - ee k) ≤ n - 1 ∧ n - 1 < d + 3
        simp only [add_sub_ee, dg_add, dg_ee] at l ⊢; /-> l : dg c + 1 + 1 ≤ n  ⊢ dg c ≤ n - 1 ∧ n - 1 < d + 3 -/ omega
      --> u3 : Fin 3 → H1;  m3 : ∀ (k : Fin 3), u3 k ∈ D d
      --> h3 : ∀ (k : Fin 3) (f : H1), (WW f) (u3 k) = ↑(a k) * (↑(a k) - 1) * wm f (3 / 2) (a - ee k - ee k) (n - 1)
      refine ⟨(3:ℝ) • u1 - u2 - ∑ k, u3 k, sub_mem (sub_mem (Submodule.smul_mem _ _ m1) m2)
        (sum_mem fun k _ => m3 k), fun f => ?_⟩
      --> hf : ∀ (a : Fin 3 → ℕ) (n : ℕ), dg a ≤ n → n < 3 → wm f✝ (3 / 2) a n = 0
      --> ⊢ … = … + (WW f) (3 • u1 - u2 - ∑ k, u3 k)
      simp only [map_sub, map_sum, map_smul, h1, h2, h3, KK_Mg p l, SS_Mg p l, WW_Mg p l, smul_eq_mul]
      push_cast; ring
  --> ⊢ ∀ u ∈ D 0, inner ℝ (toL2 f) (toL2 u) = 0
  · intro u hu
    --> u : H1;  hu : u ∈ D 0
    rw [toL2_inner]
    --> ⊢ (WW f) u = 0
    refine (Submodule.span_le (p := LinearMap.ker (WW f))).2 ?_ hu
    --> ⊢ (fun q => Mg q.1 q.2 (3 / 2)) '' {q | dg q.1 ≤ q.2 ∧ q.2 < 0 + 3} ⊆ ↑(WW f).ker
    rintro _ ⟨q, ⟨l, k⟩, rfl⟩
    --> q : (Fin 3 → ℕ) × ℕ;  l : dg q.1 ≤ q.2;  k : q.2 < 0 + 3
    --> ⊢ (fun q => Mg q.1 q.2 (3 / 2)) q ∈ ↑(WW f).ker
    exact (WW_Mg p l f).trans (hf _ _ l k)

def tst : Fin 14 → (Fin 3 → ℕ) × ℕ := ![(![0,0,0],0), (![0,0,0],1), (![1,0,0],1), (![0,1,0],1), (![0,0,1],1),
  (![1,0,0],2), (![0,1,0],2), (![0,0,1],2), (![1,1,0],2), (![0,1,1],2), (![1,0,1],2),
  (![2,0,0],2), (![0,2,0],2), (![0,0,2],2)]

lemma sturm' (f : H1) (hf : ∀ b, WW f (Mg (tst b).1 (tst b).2 (3 / 2)) = 0) : 0 ≤ QQ f f := by
  have p : (0:ℝ) < 3 / 2 := by norm_num
  simp only [WW_Mg p ((by decide : ∀ b, dg (tst b).1 ≤ (tst b).2) _)] at hf
  --> hf : ∀ (b : Fin 14), wm f (3 / 2) (tst b).1 (tst b).2 = 0
  refine sturm f fun a n l h => ?_
  --> a : Fin 3 → ℕ;  n : ℕ;  l : dg a ≤ n;  h : n < 3  ⊢ wm f (3 / 2) a n = 0
  change wm f _ ![a 0, a 1, a 2] n = 0
  --> ⊢ wm f (3 / 2) ![a 0, a 1, a 2] n = 0
  unfold dg at l
  --> l : a 0 + a 1 + a 2 ≤ n
  have : ∀ i j k n : Fin 3, i.1 + j + k ≤ n →
    (![i.1, j, k] = 0 ∧ n.1 = 2) ∨ ∃ b, tst b = (![i.1, j, k], n.1) := by decide +kernel
  obtain ⟨e, e'⟩ | ⟨b, e⟩ := this ⟨a 0, by omega⟩ ⟨a 1, by omega⟩ ⟨a 2, by omega⟩ ⟨n, h⟩ l
  --> e : ![↑⟨a 0, ⋯⟩, ↑⟨a 1, ⋯⟩, ↑⟨a 2, ⋯⟩] = 0;  e' : ↑⟨n, h⟩ = 2
  · simp only at e e'
    --> e : ![a 0, a 1, a 2] = 0;  e' : n = 2
    have : wm f (3 / 2) ![2,0,0] 2 + wm f (3 / 2) ![0,2,0] 2 + wm f (3 / 2) ![0,0,2] 2 = 0 + 0 + 0 :=
      congr($(hf 11) + $(hf 12) + $(hf 13))
    rw [e, e']; unfold wm at this ⊢
    --> this : ((∫ (x : Space), ↑(fn f) x * mono ![2, 0, 0] 2 (3 / 2) x / ‖x‖) + ∫ (x : Space), ↑(fn f) x * mono ![0, 2, 0] 2 (3 / 2) x / ‖x‖) + ∫ (x : Space), ↑(fn f) x * mono ![0, 0, 2] 2 (3 / 2) x / ‖x‖ = 0 + 0 + 0
    --> ⊢ ∫ (x : Space), ↑(fn f) x * mono 0 2 (3 / 2) x / ‖x‖ = 0
    have I := wm_int f p
    --> I : ∀ (a : Fin 3 → ℕ) (n : ℕ), Integrable (fun x => ↑(fn f) x * mono a n (3 / 2) x / ‖x‖) volume
    rw [← integral_add (I _ _) (I _ _), ← integral_add ((I _ _).fun_add (I _ _)) (I _ _), add_zero, add_zero] at this
    --> this : ∫ (a : Space), ↑(fn f) a * mono ![2, 0, 0] 2 (3 / 2) a / ‖a‖ + ↑(fn f) a * mono ![0, 2, 0] 2 (3 / 2) a / ‖a‖ + ↑(fn f) a * mono ![0, 0, 2] 2 (3 / 2) a / ‖a‖ = 0
    refine Eq.trans (integral_congr_ae (ae_ne0.mono fun x hx => ?_)) this
    --> x : Space;  hx : x ≠ 0
    --> ⊢ (fun x => …) x = ↑(fn f) x * mono ![2, 0, 0] 2 (3 / 2) x / ‖x‖ + ↑(fn f) x * mono ![0, 2, 0] 2 (3 / 2) x / ‖x‖ + ↑(fn f) x * mono ![0, 0, 2] 2 (3 / 2) x / ‖x‖
    simp [mono, ang, eq_sub_of_add_eq' (om_sq hx)]; /-> ⊢ ↑(fn f) x * rd 2 (3 / 2) ‖x‖ / ‖x‖ = ↑(fn f) x * (om 0 x ^ 2 * rd 2 (3 / 2) ‖x‖) / ‖x‖ + ↑(fn f) x * (om 1 x ^ 2 * rd 2 (3 / 2) ‖x‖) / ‖x‖ + ↑(fn f) x * ((1 - (om 0 x ^ 2 + om 1 x ^ 2)) * rd 2 (3 / 2) ‖x‖) / ‖x‖ -/ ring
  --> b : Fin 14;  e : tst b = (![↑⟨a 0, ⋯⟩, ↑⟨a 1, ⋯⟩, ↑⟨a 2, ⋯⟩], ↑⟨n, h⟩)
  · simpa only [e] using hf b

open Numerics in
lemma al_pos (a) : (0:ℝ) < al a := by unfold al; /-> ⊢ 0 < ↑(if a = 0 then 6 else if a < 5 then 3 else 2) -/ split_ifs <;> norm_num
def pv (a t : ℕ) (k : Fin 3) : ℕ := Numerics.pw a t k
lemma pv_le (a t) : dg (pv a t) ≤ Numerics.pn a t := Nat.le_add_right _ _
open Numerics in
def orb (a : Fin 14) : H1 := ∑ t ∈ range (nt a), cf a t • Mg (pv a t) (pn a t) (al a)
def φ (a : Fin 14) : Space → ℝ := (fn (orb a)).1
@[fun_prop] lemma φ_nice (a) : Nice (φ a) := nf _
open Numerics in
lemma φ_eq (a x) : φ a x = ∑ t ∈ range (nt a), cf a t * mono (pv a t) (pn a t) (al a) x := by
  simp [φ, orb, fn_Mg (al_pos _) (pv_le _ _)]

def wm3 (f : H1) (α : ℝ) (a b c n : ℕ) : ℝ := wm f α ![a, b, c] n

open Numerics in
lemma orb_eigen (f a) : KK f (orb a) = 12 * WW f (orb a) - (al a : ℝ) ^ 2 * SS f (orb a) := by
  have e (α a n) : wm f α a n = wm3 f α (a 0) (a 1) (a 2) n := rfl
  simp only [orb, map_sum, map_smul, KK_Mg (al_pos _) (pv_le _ _), SS_Mg (al_pos _) (pv_le _ _),
    WW_Mg (al_pos _) (pv_le _ _), e, Fin.sum_univ_three, dg, Pi.sub_apply, pv, ee]
  obtain ⟨a, h⟩ := a
  --> a : ℕ;  h : a < 14  ⊢ (long)
  simp only [Fin.val_zero, Fin.val_one, Fin.val_two]
  interval_cases a <;> norm_num [nt, sum_range_succ, pn, pw, cf, al] <;> ring

def ν (a : Fin 14) : ℝ := ∫ x, φ a x * φ a x
def κ (a : Fin 14) : ℝ := (Numerics.al a : ℝ) ^ 2 - 9 / 4
lemma κ_pos (a) : 0 < κ a := by unfold κ Numerics.al; /-> ⊢ 0 < ↑(if ↑a = 0 then 6 else if ↑a < 5 then 3 else 2) ^ 2 - 9 / 4 -/ split_ifs <;> norm_num

/-- The orbitals are orthogonal. This is one of the numerical facts. -/
class Orth : Prop where
  pos : ∀ a, 0 < ν a
  eq : ∀ a b, ∫ x, φ a x * φ b x = if a = b then ν a else 0

lemma gap1 [Orth] (f : H1) : 0 ≤ QQ f f + ∑ a, κ a * (SS (orb a) f ^ 2 / ν a) := by
  have q (f a) : QQ f (orb a) = -κ a * SS (orb a) f := by rw [QQ_def, orb_eigen, κ, SS_comm]; /-> ⊢ 12 * (WW f) (orb a) - ↑(Numerics.al ↑a) ^ 2 * (SS (orb a)) f + 9 / 4 * (SS (orb a)) f + -12 * (WW f) (orb a) = -(↑(Numerics.al ↑a) ^ 2 - 9 / 4) * (SS (orb a)) f -/ ring
  have c (f g) : QQ f g = QQ g f := by simp only [QQ_def, KK_comm f g, SS_comm f g, WW_comm f g]
  have o (a b) : SS (orb a) (orb b) = if a = b then ν a else 0 := (SS_def _ _).trans (Orth.eq a b)
  let L := Fintype.linearCombination ℝ orb
  have h1 (f x) : QQ f (L x) = ∑ a, x a * (-κ a * SS (orb a) f) := by
    simp only [L, Fintype.linearCombination_apply, map_sum, map_smul, q, smul_eq_mul]
  have h2 (a x) : SS (orb a) (L x) = x a * ν a := by simp [L, Fintype.linearCombination_apply, o]
  let T : H1 →ₗ[ℝ] Fin 14 → ℝ := LinearMap.pi fun b => WW.flip (Mg (tst b).1 (tst b).2 (3 / 2))
  have s (f) (h : T f = 0) := sturm' f (congrFun h)
  --> s : ∀ (f : H1), T f = 0 → 0 ≤ (QQ f) f
  have inj : Function.Injective (T ∘ₗ L) := by
    rw [injective_iff_map_eq_zero]
    --> ⊢ ∀ (a : Fin 14 → ℝ), (T ∘ₗ L) a = 0 → a = 0
    intro x hx
    --> x : Fin 14 → ℝ;  hx : (T ∘ₗ L) x = 0  ⊢ x = 0
    have := s (L x) hx
    --> this : 0 ≤ (QQ (L x)) (L x)
    have e (a) : x a * (-κ a * (x a * ν a)) = -(κ a * ν a * x a ^ 2) := by ring
    simp only [h1, h2, e, sum_neg_distrib, neg_nonneg] at this
    --> this : ∑ x_1, κ x_1 * ν x_1 * x x_1 ^ 2 ≤ 0
    have p (a) := mul_pos (κ_pos a) (Orth.pos a)
    --> p : ∀ (a : Fin 14), 0 < κ a * ν a
    ext a
    --> a : Fin 14  ⊢ x a = 0 a
    have := (single_le_sum (fun a _ => mul_nonneg (p a).le (sq_nonneg (x a))) (mem_univ a)).trans this
    --> this : κ a * ν a * x a ^ 2 ≤ 0
    simpa using nonpos_of_mul_nonpos_right this (p a)
  obtain ⟨x, hx⟩ := LinearMap.surjective_of_injective inj (-T f)
  --> x : Fin 14 → ℝ;  hx : (T ∘ₗ L) x = -T f
  refine (s (f + L x) (by rw [map_add, ← LinearMap.comp_apply T L, hx, add_neg_cancel])).trans ?_
  --> ⊢ (QQ (f + L x)) (f + L x) ≤ (QQ f) f + ∑ a, κ a * ((SS (orb a)) f ^ 2 / ν a)
  rw [map_add, c _ f, h1, map_add, h1, add_assoc, ← sum_add_distrib]
  --> ⊢ (QQ f) f + ∑ x_1, (x x_1 * (-κ x_1 * (SS (orb x_1)) f) + x x_1 * (-κ x_1 * (SS (orb x_1)) (f + L x))) ≤ …
  gcongr with a
  --> a : Fin 14;  a✝ : a ∈ univ
  --> ⊢ x a * (-κ a * (SS (orb a)) f) + x a * (-κ a * (SS (orb a)) (f + L x)) ≤ κ a * ((SS (orb a)) f ^ 2 / ν a)
  rw [map_add, h2, ← mul_div_assoc, le_div_iff₀ (Orth.pos a)]
  --> ⊢ (x a * (-κ a * (SS (orb a)) f) + x a * (-κ a * ((SS (orb a)) f + x a * ν a))) * ν a ≤ κ a * (SS (orb a)) f ^ 2
  nlinarith [mul_nonneg (κ_pos a).le (sq_nonneg (SS (orb a) f + x a * ν a))]

/-- The one-electron operator inequality. -/
theorem gap [Orth] {f : Space → ℝ} {d : Fin 3 → Space → ℝ} (hf : Nice f) (hd : ∀ k, Nice (d k))
    (h : ∀ k, PD k f (d k)) :
    0 ≤ (∫ x, (∑ k, d k x ^ 2 + 9 / 4 * f x ^ 2 - 12 * (f x ^ 2 / ‖x‖))) + ∑ a, κ a * ((∫ x, φ a x * f x) ^ 2 / ν a) := by
  obtain ⟨g, h1, h2⟩ : ∃ g : H1, (fn g).1 = f ∧ ∀ k, (gr k g).1 = d k :=
    ⟨⟨(⟨f, hf⟩, fun k => ⟨d k, hd k⟩), h⟩, rfl, fun _ => rfl⟩
  have := gap1 g
  --> this : 0 ≤ (QQ g) g + ∑ a, κ a * ((SS (orb a)) g ^ 2 / ν a)
  simp only [QQ_def, KK_def, SS_def, WW_def, h1, h2, ← pow_two] at this
  --> this : 0 ≤ (((∑ x, ∫ (x_1 : Space), d x x_1 ^ 2) + 9 / 4 * ∫ (x : Space), f x ^ 2) + -12 * ∫ (x : Space), f x ^ 2 / ‖x‖) + ∑ x, κ x * ((∫ (x_1 : Space), ↑(fn (orb x)) x_1 * f x_1) ^ 2 / ν x)
  rw [integral_sub (Nice.int (by fun_prop)) (hf.sq.div_norm.const_mul _), int_add (by fun_prop) (by fun_prop),
    int_sum _ fun k => (hd k).sq, integral_const_mul, integral_const_mul]
  --> ⊢ 0 ≤ (((∑ i, ∫ (x : Space), d i x ^ 2) + 9 / 4 * ∫ (a : Space), f a ^ 2) - 12 * ∫ (a : Space), f a ^ 2 / ‖a‖) + …
  unfold φ; /-> ⊢ 0 ≤ … + ∑ a, κ a * ((∫ (x : Space), ↑(fn (orb a)) x * f x) ^ 2 / ν a) -/ linarith

end Ion
end

/-! The recursions of `numerics.py` compute the overlap and Coulomb integrals. -/
noncomputable section
namespace Ion
open MeasureTheory Filter Topology Finset Real Numerics

lemma big_pos : 0 < big := by unfold big; positivity
lemma df_two (k) : df (k + 2) = (k + 1) * df k := by rw [df]; simp; left; ring
lemma dd_two (k) : dd (k + 2) = (k + 3) * dd k := by rw [dd]; simp; left; ring
lemma df_zero : df 0 = 1 := by rw [df]; simp
lemma df_one : df 1 = 0 := by rw [df]; simp

lemma sph_val (a) : sph a / sph 0 = df (a 0) * df (a 1) * df (a 2) / dd (dg a) := by
  induction h : dg a using Nat.strong_induction_on generalizing a with | _ n ih
  --> n : ℕ
  --> ih : ∀ m < n, ∀ (a : Fin 3 → ℕ), dg a = m → sph a / sph 0 = df (a 0) * df (a 1) * df (a 2) / dd m
  --> h : dg a = n  ⊢ sph a / sph 0 = df (a 0) * df (a 1) * df (a 2) / dd n
  subst h
  --> ih : ∀ m < dg a, ∀ (a : Fin 3 → ℕ), dg a = m → sph a / sph 0 = df (a 0) * df (a 1) * df (a 2) / dd m
  --> ⊢ sph a / sph 0 = df (a 0) * df (a 1) * df (a 2) / dd (dg a)
  by_cases z : a = 0
  --> z : a = 0
  · subst z; rw [dd]; /-> ih : ∀ m < dg 0, ∀ (a : Fin 3 → ℕ), dg a = m → sph a / sph 0 = df (a 0) * df (a 1) * df (a 2) / dd m  ⊢ sph 0 / sph 0 = df (0 0) * df (0 1) * df (0 2) / if dg 0 < 2 then 1 else (↑(dg 0) + 1) * dd (dg 0 - 2) -/ simp [sph_zero, df_zero, dg]
  --> z : ¬a = 0
  obtain ⟨k, hk⟩ := Function.ne_iff.1 z
  --> k : Fin 3;  hk : a k ≠ 0 k
  obtain ⟨b, rfl⟩ := ex_ee hk
  --> b : Fin 3 → ℕ
  --> ih : ∀ m < dg (b + ee k), ∀ (a : Fin 3 → ℕ), dg a = m → sph a / sph 0 = df (a 0) * df (a 1) * df (a 2) / dd m
  --> z : ¬b + ee k = 0;  hk : (b + ee k) k ≠ 0 k
  --> ⊢ sph (b + ee k) / sph 0 = df ((b + ee k) 0) * df ((b + ee k) 1) * df ((b + ee k) 2) / dd (dg (b + ee k))
  rw [eq_div_of_mul_eq (by positivity) ((mul_comm _ _).trans (sph_rec b k))]
  --> ⊢ ↑(b k) * sph (b - ee k) / (↑(dg b) + 2) / sph 0 = …
  by_cases y : b k = 0
  --> y : b k = 0
  · fin_cases k <;> simp_all [ee, df_one]
  --> y : ¬b k = 0
  obtain ⟨c, rfl⟩ := ex_ee y
  --> c : Fin 3 → ℕ;  ih : ∀ m < dg (c + ee k + ee k), …;  z : ¬c + ee k + ee k = 0
  --> hk : (c + ee k + ee k) k ≠ 0 k;  y : ¬(c + ee k) k = 0
  --> ⊢ ↑((c + ee k) k) * sph (c + ee k - ee k) / (↑(dg (c + ee k)) + 2) / sph 0 = df ((c + ee k + ee k) 0) * df ((c + ee k + ee k) 1) * df ((c + ee k + ee k) 2) / dd (dg (c + ee k + ee k))
  rw [div_right_comm, mul_div_assoc, add_sub_ee, ih _ (by simp [dg_add]) c rfl]
  --> ⊢ ↑((c + ee k) k) * (df (c 0) * df (c 1) * df (c 2) / dd (dg c)) / (↑(dg (c + ee k)) + 2) = …
  simp only [dg_add, dg_ee, dd_two]
  --> ⊢ … / (↑(dg c + 1) + 2) = … / ((↑(dg c) + 3) * dd (dg c))
  fin_cases k <;> simp [ee, df_two, div_eq_mul_inv] <;> ring

lemma mono_val (a n) {u : ℕ} (h : (0:ℝ) < u) :
    ∫ x, mono a n u x = 4 * π / big ^ 2 * (angm (a 0) (a 1) (a 2) * gam (n + 2) u) := by
  have := big_pos
  --> this : 0 < big
  rw [mono_val0 _ _ h, sph_val, angm, gam, ga, dg]; /-> ⊢ 4 * π * (df (a 0) * df (a 1) * df (a 2) / dd (a 0 + a 1 + a 2)) * (↑(n + 2).factorial / ↑u ^ (n + 2 + 1)) = 4 * π / big ^ 2 * (big * (df (a 0) * df (a 1) * df (a 2)) / dd (a 0 + a 1 + a 2) * (big * ↑(n + 2).factorial / ↑u ^ (n + 2 + 1))) -/ field_simp

lemma mono_div (a n) {α : ℝ} (h : 0 < α) :
    ∫ x, mono a n α x / ‖x‖ = 4 * π * (sph a / sph 0) * ga (n + 1) α := by
  have e := polar 0 (fun r => rd n α r / r)
  --> e : ∫ (x : Space), ang 0 x * (rd n α ‖x‖ / ‖x‖) = sph 0 * ∫ (r : ↑(Set.Ioi 0)), rd n α ↑r / ↑r ∂Measure.volumeIoiPow (Module.finrank ℝ Space - 1)
  have : ∫ x : Space, rd n α ‖x‖ / ‖x‖ = 4 * π * ga (n + 1) α := by
    have (r : ℝ) : r ^ 2 * (rd n α r / r) = rd (n + 1) α r := by unfold rd; field_simp; /-> ⊢ r * r ^ n = r ^ (n + 1) -/ ring
    rw [integral_fun_norm_addHaar _ (fun r => rd n α r / r)]
    --> ⊢ Module.finrank ℝ Space • volume.real (Metric.ball 0 1) • ∫ (y : ℝ) in Set.Ioi 0, y ^ (Module.finrank ℝ Space - 1) • (rd n α y / y) = 4 * π * ga (n + 1) α
    simp [this, rd_val _ h, Measure.real, EuclideanSpace.volume_ball_fin_three]
    --> ⊢ 3 * ((ENNReal.ofReal (π * 4 / 3)).toReal * ga (n + 1) α) = 4 * π * ga (n + 1) α
    rw [ENNReal.toReal_ofReal (by positivity)]; /-> ⊢ 3 * (π * 4 / 3 * ga (n + 1) α) = 4 * π * ga (n + 1) α -/ ring
  simp only [ang_zero, one_mul, this] at e
  --> e : 4 * π * ga (n + 1) α = …
  simp only [mono, mul_div_assoc]
  --> ⊢ ∫ (x : Space), ang a x * (rd n α ‖x‖ / ‖x‖) = 4 * π * (sph a / sph 0) * ga (n + 1) α
  rw [polar a (fun r => rd n α r / r), mul_right_comm, e]
  --> ⊢ sph a * ∫ (r : ↑(Set.Ioi 0)), rd n α ↑r / ↑r ∂Measure.volumeIoiPow (Module.finrank ℝ Space - 1) = (sph 0 * ∫ (r : ↑(Set.Ioi 0)), rd n α ↑r / ↑r ∂Measure.volumeIoiPow (Module.finrank ℝ Space - 1)) * (sph a / sph 0)
  have := sph_zero
  --> this : sph 0 ≠ 0
  field_simp

lemma coul_comm (f g) : coul f g = coul g f := by
  unfold coul; rw [← integral_prod_swap]
  --> ⊢ ∫ (z : Space × Space), f z.swap.1 * (g z.swap.2 / ‖z.swap.2 - z.swap.1‖) ∂volume.prod volume = ∫ (z : Space × Space), g z.1 * (f z.2 / ‖z.2 - z.1‖) ∂volume.prod volume
  congr 1; ext z; simp only [Prod.swap, norm_sub_rev z.1]; /-> z : Space × Space  ⊢ f z.2 * (g z.1 / ‖z.2 - z.1‖) = g z.1 * (f z.2 / ‖z.2 - z.1‖) -/ ring
lemma coul_smul (c : ℝ) (f g) : coul (fun x => c * f x) g = c * coul f g := by
  simp only [coul, mul_assoc, integral_const_mul]
lemma coul_add {f f' g} (h : Nice f) (h' : Nice f') (k : Nice g) :
    coul (fun x => f x + f' x) g = coul f g + coul f' g := by
  simp only [coul, add_mul, integral_add (coul_int h k) (coul_int h' k)]
lemma coul_sub {f f' g} (h : Nice f) (h' : Nice f') (k : Nice g) :
    coul (fun x => f x - f' x) g = coul f g - coul f' g := by
  simp only [coul, sub_mul, integral_sub (coul_int h k) (coul_int h' k)]
lemma coul_sum (s : Finset ℕ) {f : ℕ → Space → ℝ} {g} (h : ∀ i, Nice (f i)) (k : Nice g) :
    coul (fun x => ∑ i ∈ s, f i x) g = ∑ i ∈ s, coul (f i) g := by
  simp only [coul, sum_mul, integral_finsetSum _ fun i _ => coul_int (h i) k]

lemma coul_ibp {k f f' g g'} (nf : Nice f) (nf' : Nice f') (ng : Nice g) (ng' : Nice g')
    (hf : PD k f f') (hg : PD k g g') : coul f' g + coul f g' = 0 := by
  have I := (coul_int nf' ng).fun_add (coul_int nf ng')
  --> I : Integrable (fun i => f' i.1 * (g i.2 / ‖i.2 - i.1‖) + f i.1 * (g' i.2 / ‖i.2 - i.1‖)) (volume.prod volume)
  have mp := measurePreserving_prod_add (volume : Measure Space) volume
  --> mp : MeasurePreserving (fun z => (z.1, z.1 + z.2)) (volume.prod volume) (volume.prod volume)
  unfold coul
  --> ⊢ ∫ (z : Space × Space), f' z.1 * (g z.2 / ‖z.2 - z.1‖) ∂volume.prod volume + ∫ (z : Space × Space), f z.1 * (g' z.2 / ‖z.2 - z.1‖) ∂volume.prod volume = 0
  rw [← integral_add (coul_int nf' ng) (coul_int nf ng'),
    ← mp.integral_comp (MeasurableEquiv.shearAddRight Space).measurableEmbedding]
  --> ⊢ ∫ (x : Space × Space), f' (x.1, x.1 + x.2).1 * (g (x.1, x.1 + x.2).2 / ‖(x.1, x.1 + x.2).2 - (x.1, x.1 + x.2).1‖) + f (x.1, x.1 + x.2).1 * (g' (x.1, x.1 + x.2).2 / ‖(x.1, x.1 + x.2).2 - (x.1, x.1 + x.2).1‖) ∂volume.prod volume = 0
  refine (integral_prod_symm _ (mp.integrable_comp_of_integrable I)).trans
    (integral_eq_zero_of_ae (ae_of_all _ fun z => ?_))
  --> z : Space
  --> ⊢ (fun y => ∫ (x : Space), ((fun i => f' i.1 * (g i.2 / ‖i.2 - i.1‖) + f i.1 * (g' i.2 / ‖i.2 - i.1‖)) ∘ fun z => (z.1, z.1 + z.2)) (x, y)) z = 0 z
  have tr {g : Space → ℝ} (h : Nice g) : Nice fun x => g (x + z) :=
    ⟨h.meas.comp (by fun_prop), h.bdd.imp fun _ h _ => h _, h.int.comp_add_right z⟩
  have n := (nf'.mul (tr ng)).add (nf.mul (tr ng'))
  --> n : Nice fun x => f' x * g (x + z) + f x * g' (x + z)
  have := ibp (ev k) z (nf.mul (tr ng)).int n.int n.meas fun x h0 h1 => by
    --> x : Space;  h0 : x ≠ 0;  h1 : x + z ≠ 0
    --> ⊢ HasDerivAt (fun t => f (x + t • ev k) * g (x + t • ev k + z)) (f' x * g (x + z) + f x * g' (x + z)) 0
    simpa [add_right_comm x z] using (hf x h0).fun_mul (hg _ h1)
  --> this : ∫ (x : Space), f' x * g (x + z) + f x * g' (x + z) = 0
  simp [← mul_div_assoc, ← add_div, integral_div, this]

lemma coul_base (a n m) {u v : ℕ} (hu : (0:ℝ) < u) (hv : (0:ℝ) < v) :
    coul (mono a n u) (mono 0 m v) = (4 * π) ^ 2 / big ^ 3 * (angm (a 0) (a 1) (a 2) * rad n u m v) := by
  have huv := add_pos hu hv
  --> huv : 0 < ↑u + ↑v
  have : coul (mono a n u) (mono 0 m v) = ∫ x, 4 * π * (ga (m + 2) v * (mono a n u x / ‖x‖) -
      ∑ i ∈ range (m + 2), (m + 1).choose i * ga (m + 1 - i + 1) v * (mono a (n + i) (u + v) x / ‖x‖)) := by
    rw [coul_eq (mono_nice _ _ hu) (mono_nice _ _ hv)]
    --> ⊢ ∫ (x : Space), mono a n (↑u) x * ∫ (y : Space), mono 0 m (↑v) y / ‖y - x‖ = …
    refine integral_congr_ae (ae_ne0.mono fun x hx => ?_)
    --> x : Space;  hx : x ≠ 0  ⊢ (fun x => …) x = (fun x => …) x
    simp only [mono, ang_zero, one_mul, newton_rd m hv hx, mul_sub, mul_sum]
    --> ⊢ ang a x * rd n ↑u ‖x‖ * (4 * π / ‖x‖ * ga (m + 2) ↑v) - ∑ i ∈ range (m + 2), ang a x * rd n ↑u ‖x‖ * (4 * π / ‖x‖ * (↑((m + 1).choose i) * rd i ↑v ‖x‖ * ga (m + 1 - i + 1) ↑v)) = 4 * π * (ga (m + 2) ↑v * (ang a x * rd n ↑u ‖x‖ / ‖x‖)) - ∑ i ∈ range (m + 2), 4 * π * (… * (ang a x * rd (n + i) (↑u + ↑v) ‖x‖ / ‖x‖))
    congr 1; /-> ⊢ ang a x * rd n ↑u ‖x‖ * (4 * π / ‖x‖ * ga (m + 2) ↑v) = 4 * π * (ga (m + 2) ↑v * (ang a x * rd n ↑u ‖x‖ / ‖x‖)) -/ ring
    --> ⊢ ∑ i ∈ range (m + 2), ang a x * rd n ↑u ‖x‖ * (4 * π / ‖x‖ * (↑((m + 1).choose i) * rd i ↑v ‖x‖ * ga (m + 1 - i + 1) ↑v)) = ∑ i ∈ range (m + 2), 4 * π * (↑((m + 1).choose i) * ga (m + 1 - i + 1) ↑v * (ang a x * rd (n + i) (↑u + ↑v) ‖x‖ / ‖x‖))
    refine sum_congr rfl fun i _ => ?_
    --> i : ℕ;  x✝ : i ∈ range (m + 2)
    --> ⊢ ang a x * rd n ↑u ‖x‖ * (4 * π / ‖x‖ * (↑((m + 1).choose i) * rd i ↑v ‖x‖ * ga (m + 1 - i + 1) ↑v)) = 4 * π * (↑((m + 1).choose i) * ga (m + 1 - i + 1) ↑v * (ang a x * rd (n + i) (↑u + ↑v) ‖x‖ / ‖x‖))
    simp only [rd, add_mul, neg_add, exp_add]; /-> ⊢ ang a x * (‖x‖ ^ n * rexp (-(↑u * ‖x‖))) * (4 * π / ‖x‖ * (↑((m + 1).choose i) * (‖x‖ ^ i * rexp (-(↑v * ‖x‖))) * ga (m + 1 - i + 1) ↑v)) = 4 * π * (… * (ang a x * (‖x‖ ^ (n + i) * (rexp (-(↑u * ‖x‖)) * rexp (-(↑v * ‖x‖)))) / ‖x‖)) -/ ring
  have I (c : ℝ) (n) {α} (h) := (mono_nice a n (α := α) h).div_norm.const_mul c
  --> I : ∀ (c : ℝ) (n : ℕ) {α : ℝ}, 0 < α → Integrable (fun x => c * (mono a n α x / ‖x‖)) volume
  rw [this, integral_const_mul, integral_sub (I _ _ hu) (integrable_finsetSum _ fun _ _ => I _ _ huv),
    integral_finsetSum _ fun _ _ => I _ _ huv]
  --> ⊢ 4 * π * ((∫ (a_1 : Space), ga (m + 2) ↑v * (mono a n (↑u) a_1 / ‖a_1‖)) - ∑ i ∈ range (m + 2), ∫ (a_1 : Space), ↑((m + 1).choose i) * ga (m + 1 - i + 1) ↑v * (mono a (n + i) (↑u + ↑v) a_1 / ‖a_1‖)) = …
  have g (n u) : gam n u = big * ga n u := mul_div_assoc _ _ _
  have b := big_pos
  --> b : 0 < big
  simp only [integral_const_mul, mono_div _ _ hu, mono_div _ _ huv, rad, g, sph_val, angm, dg, mul_sub, mul_sum,
    Nat.cast_add]
  congr 1; /-> ⊢ 4 * π * (ga (m + 2) ↑v * (4 * π * (df (a 0) * df (a 1) * df (a 2) / dd (a 0 + a 1 + a 2)) * ga (n + 1) ↑u)) = (4 * π) ^ 2 / big ^ 3 * (big * (df (a 0) * df (a 1) * df (a 2)) / dd (a 0 + a 1 + a 2) * (big * ga (m + 2) ↑v * (big * ga (n + 1) ↑u))) -/ field_simp
  --> ⊢ ∑ i ∈ range (m + 2), 4 * π * (… * (4 * π * (df (a 0) * df (a 1) * df (a 2) / dd (a 0 + a 1 + a 2)) * ga (n + i + 1) (↑u + ↑v))) = ∑ i ∈ range (m + 2), (4 * π) ^ 2 / big ^ 3 * (big * (df (a 0) * df (a 1) * df (a 2)) / dd (a 0 + a 1 + a 2) * (↑((m + 1).choose i) * (big * ga (m + 1 - i + 1) ↑v) * (big * ga (n + i + 1) (↑u + ↑v))))
  exact sum_congr rfl fun i _ => by field_simp

lemma coul_rec {u v : ℕ} (hu : (0:ℝ) < u) (hv : (0:ℝ) < v) (f : ℕ) : ∀ a n b m,
    dg b ≤ n ∧ dg b ≤ m + 1 ∧ dg b + m < f →
    cou f (a 0) (a 1) (a 2) n u (b 0) (b 1) (b 2) m v = big ^ 3 / (4 * π) ^ 2 * coul (mono a n u) (mono b m v) := by
  induction f with
  --> ⊢ ∀ (a : Fin 3 → ℕ) (n : ℕ) (b : Fin 3 → ℕ) (m : ℕ), dg b ≤ n ∧ dg b ≤ m + 1 ∧ dg b + m < 0 → cou 0 (a 0) (a 1) (a 2) n u (b 0) (b 1) (b 2) m v = …
  | zero => simp
  | succ f ih =>
  --> ih : ∀ (a : Fin 3 → ℕ) (n : ℕ) (b : Fin 3 → ℕ) (m : ℕ), dg b ≤ n ∧ dg b ≤ m + 1 ∧ dg b + m < f → cou f (a 0) (a 1) (a 2) n u (b 0) (b 1) (b 2) m v = big ^ 3 / (4 * π) ^ 2 * coul (mono a n ↑u) (mono b m ↑v)
  --> ⊢ ∀ (a : Fin 3 → ℕ) (n : ℕ) (b : Fin 3 → ℕ) (m : ℕ), dg b ≤ n ∧ dg b ≤ m + 1 ∧ dg b + m < f + 1 → cou (f + 1) (a 0) (a 1) (a 2) n u (b 0) (b 1) (b 2) m v = …
  intro a n b m h
  --> a : Fin 3 → ℕ;  n : ℕ;  b : Fin 3 → ℕ;  m : ℕ;  h : dg b ≤ n ∧ dg b ≤ m + 1 ∧ dg b + m < f + 1
  rw [cou]
  by_cases z : b 0 + b 1 + b 2 = 0
  --> z : b 0 + b 1 + b 2 = 0  ⊢ (long)
  · obtain rfl := dg_zero z
    --> h : dg 0 ≤ n ∧ dg 0 ≤ m + 1 ∧ dg 0 + m < f + 1;  z : 0 0 + 0 1 + 0 2 = 0  ⊢ (long)
    have := big_pos
    --> this : 0 < big  ⊢ (long)
    rw [coul_base _ _ _ hu hv]; simp; /-> ⊢ angm (a 0) (a 1) (a 2) * rad n u m v = big ^ 3 / (4 * π) ^ 2 * ((4 * π) ^ 2 / big ^ 3 * (angm (a 0) (a 1) (a 2) * rad n u m v)) -/ field_simp
  --> z : ¬b 0 + b 1 + b 2 = 0  ⊢ (long)
  obtain ⟨k, e, hk⟩ : ∃ k : Fin 3, (if 0 < b 0 then 0 else if 0 < b 1 then 1 else 2) = k.1 ∧ b k ≠ 0 := by
    split_ifs
    --> h✝ : 0 < b 0  ⊢ ∃ k, 0 = ↑k ∧ b k ≠ 0
    exacts [⟨0, rfl, by omega⟩, ⟨1, rfl, by omega⟩, ⟨2, rfl, by omega⟩]
  have e0 : kd k 0 = ee k 0 := rfl
  have e1 : kd k 1 = ee k 1 := rfl
  have e2 : kd k 2 = ee k 2 := rfl
  have sel (a : Fin 3 → ℕ) : a 0 * ee k 0 + a 1 * ee k 1 + a 2 * ee k 2 = a k := by fin_cases k <;> simp [ee]
  have d (a : Fin 3 → ℕ) : a 0 + a 1 + a 2 = dg a := rfl
  simp only [e, if_neg z, Nat.add_one_ne_zero, if_false, Nat.add_sub_cancel, e0, e1, e2,
    ← Pi.sub_apply _ (ee k), ← Pi.add_apply _ (ee k), sel]
  obtain ⟨c, rfl⟩ := ex_ee hk
  --> c : Fin 3 → ℕ;  h : dg (c + ee k) ≤ n ∧ dg (c + ee k) ≤ m + 1 ∧ dg (c + ee k) + m < f + 1
  --> z : ¬(c + ee k) 0 + (c + ee k) 1 + (c + ee k) 2 = 0
  --> e : (if 0 < (c + ee k) 0 then 0 else if 0 < (c + ee k) 1 then 1 else 2) = ↑k;  hk : (c + ee k) k ≠ 0
  --> ⊢ (long)
  simp only [add_sub_ee, d]
  simp only [dg_add, dg_ee] at h
  --> h : dg c + 1 ≤ n ∧ dg c + 1 ≤ m + 1 ∧ dg c + 1 + m < f + 1  ⊢ (long)
  have R := coul_ibp (mono_nice a n hu) (dm_nice k a n hu) (mono_nice c m hv) (dm_nice k c m hv)
    (pd_mono k _ (by omega)) (pd_mono k _ (by omega))
  --> R : coul (dm k a n ↑u) (mono c m ↑v) + coul (mono a n ↑u) (dm k c m ↑v) = 0  ⊢ (long)
  have X (a n) {α : ℝ} (h : 0 < α) {g} (hg : Nice g) : coul (dm k a n α) g =
      a k * coul (mono (a - ee k) (n - 1) α) g + (n - dg a) * coul (mono (a + ee k) (n - 1) α) g
      - α * coul (mono (a + ee k) n α) g := by
    have N (c a n) := (mono_nice a n h).const_mul c
    --> N : ∀ (c : ℝ) (a : Fin 3 → ℕ) (n : ℕ), Nice fun x => c * mono a n α x
    exact (coul_sub ((N _ _ _).add (N _ _ _)) (N _ _ _) hg).trans 
      (by simp only [coul_add (N _ _ _) (N _ _ _) hg, coul_smul])
  rw [coul_comm (mono a n u), X _ _ hu (mono_nice _ _ hv), X _ _ hv (mono_nice _ _ hu)] at R
  --> R : ↑(a k) * coul (mono (a - ee k) (n - 1) ↑u) (mono c m ↑v) + (↑n - ↑(dg a)) * coul (mono (a + ee k) (n - 1) ↑u) (mono c m ↑v) - ↑u * coul (mono (a + ee k) n ↑u) (mono c m ↑v) + (↑(c k) * coul (mono (c - ee k) (m - 1) ↑v) (mono a n ↑u) + (↑m - ↑(dg c)) * coul (mono (c + ee k) (m - 1) ↑v) (mono a n ↑u) - ↑v * coul (mono (c + ee k) m ↑v) (mono a n ↑u)) = 0
  --> ⊢ (long)
  simp only [coul_comm (mono _ _ v) (mono a n u)] at R
  --> R : … + (↑(c k) * coul (mono a n ↑u) (mono (c - ee k) (m - 1) ↑v) + (↑m - ↑(dg c)) * coul (mono a n ↑u) (mono (c + ee k) (m - 1) ↑v) - ↑v * coul (mono a n ↑u) (mono (c + ee k) m ↑v)) = 0
  --> ⊢ (long)
  have Y {p : Prop} [Decidable p] {c x y : ℝ} (h0 : p → c = 0) (h1 : ¬p → x = y) : (if p then 0 else c * x) = c * y := by
    split_ifs with h <;> simp [h0, h1, h]
  rw [Y (by simp) fun _ => ih (a - ee k) (n - 1) c m (by omega), ih (a + ee k) (n - 1) c m (by omega),
    ih (a + ee k) n c m (by omega),
    Y (by simp) fun y : ¬ c k = 0 => ih a n (c - ee k) (m - 1) (by
      --> y : ¬c k = 0  ⊢ dg (c - ee k) ≤ n ∧ dg (c - ee k) ≤ m - 1 + 1 ∧ dg (c - ee k) + (m - 1) < f
      obtain ⟨c, rfl⟩ := ex_ee y; simp only [add_sub_ee, dg_add, dg_ee] at h ⊢; omega),
    Y (by simp +contextual) fun y : ¬ m = dg c => ih a n (c + ee k) (m - 1) (by simp only [dg_add, dg_ee]; /-> y : ¬m = dg c  ⊢ dg c + 1 ≤ n ∧ dg c + 1 ≤ m - 1 + 1 ∧ dg c + 1 + (m - 1) < f -/ omega),
    div_eq_iff hv.ne']
  linear_combination big ^ 3 / (4 * π) ^ 2 * R

lemma coul_mono {u v : ℕ} (hu : (0:ℝ) < u) (hv : (0:ℝ) < v) {a n b m} (ha : dg a ≤ n) (hb : dg b ≤ m) :
    coul (mono a n u) (mono b m v) = (4 * π) ^ 2 / big ^ 3 * cous (a 0) (a 1) (a 2) n u (b 0) (b 1) (b 2) m v := by
  have := big_pos
  --> this : 0 < big
  unfold cous
  --> ⊢ coul (mono a n ↑u) (mono b m ↑v) = (4 * π) ^ 2 / big ^ 3 * if b 0 + b 1 + b 2 ≤ a 0 + a 1 + a 2 then cou (2 * m + 1) (a 0) (a 1) (a 2) n u (b 0) (b 1) (b 2) m v else cou (2 * n + 1) (b 0) (b 1) (b 2) m v (a 0) (a 1) (a 2) n u
  split_ifs with h
  --> h : b 0 + b 1 + b 2 ≤ a 0 + a 1 + a 2  ⊢ coul (mono a n ↑u) (mono b m ↑v) = (4 * π) ^ 2 / big ^ 3 * …
  · rw [coul_rec hu hv _ _ _ _ _ (by unfold dg at *; omega)]; /-> ⊢ coul (mono a n ↑u) (mono b m ↑v) = (4 * π) ^ 2 / big ^ 3 * (big ^ 3 / (4 * π) ^ 2 * coul (mono a n ↑u) (mono b m ↑v)) -/ field_simp
  --> h : ¬b 0 + b 1 + b 2 ≤ a 0 + a 1 + a 2
  --> ⊢ coul (mono a n ↑u) (mono b m ↑v) = (4 * π) ^ 2 / big ^ 3 * …
  · rw [coul_rec hv hu _ _ _ _ _ (by unfold dg at *; omega), coul_comm]; /-> ⊢ coul (mono b m ↑v) (mono a n ↑u) = (4 * π) ^ 2 / big ^ 3 * (big ^ 3 / (4 * π) ^ 2 * coul (mono b m ↑v) (mono a n ↑u)) -/ field_simp

def pair (a b s t : ℕ) : Space → ℝ := mono (pv a s + pv b t) (pn a s + pn b t) (al a + al b : ℕ)
lemma al2 (a b) : (0:ℝ) < (al a + al b : ℕ) := by push_cast; /-> ⊢ 0 < ↑(al a) + ↑(al b) -/ exact add_pos (al_pos a) (al_pos b)
@[fun_prop] lemma pair_nice (a b s t) : Nice (pair a b s t) := mono_nice _ _ (al2 a b)
lemma φφ (a b x) : φ a x * φ b x = ∑ s ∈ range (nt a), ∑ t ∈ range (nt b), cf a s * cf b t * pair a b s t x := by
  simp only [φ_eq, sum_mul_sum, pair, Nat.cast_add, ← mono_mul]
  --> ⊢ ∑ i ∈ range (nt ↑a), ∑ j ∈ range (nt ↑b), cf (↑a) i * mono (pv (↑a) i) (pn (↑a) i) (↑(al ↑a)) x * (cf (↑b) j * mono (pv (↑b) j) (pn (↑b) j) (↑(al ↑b)) x) = ∑ x_1 ∈ range (nt ↑a), ∑ x_2 ∈ range (nt ↑b), cf (↑a) x_1 * cf (↑b) x_2 * (mono (pv (↑a) x_1) (pn (↑a) x_1) (↑(al ↑a)) x * mono (pv (↑b) x_2) (pn (↑b) x_2) (↑(al ↑b)) x)
  exact sum_congr rfl fun _ _ => sum_congr rfl fun _ _ => by ring

lemma ovl_val (a b) : ∫ x, φ a x * φ b x = 4 * π / big ^ 2 * ovl a b := by
  simp only [φφ, ovl, mul_sum]
  --> ⊢ ∫ (x : Space), ∑ s ∈ range (nt ↑a), ∑ t ∈ range (nt ↑b), cf (↑a) s * cf (↑b) t * pair (↑a) (↑b) s t x = ∑ x ∈ range (nt ↑a), ∑ i ∈ range (nt ↑b), 4 * π / big ^ 2 * (cf (↑a) x * cf (↑b) i * (angm (pw (↑a) x 0 + pw (↑b) i 0) (pw (↑a) x 1 + pw (↑b) i 1) (pw (↑a) x 2 + pw (↑b) i 2) * gam (pn (↑a) x + pn (↑b) i + 2) (al ↑a + al ↑b)))
  rw [int_sum _ fun _ => by fun_prop]
  --> ⊢ ∑ i ∈ range (nt ↑a), ∫ (x : Space), ∑ t ∈ range (nt ↑b), cf (↑a) i * cf (↑b) t * pair (↑a) (↑b) i t x = …
  refine sum_congr rfl fun s _ => ?_
  --> s : ℕ;  x✝ : s ∈ range (nt ↑a)
  --> ⊢ ∫ (x : Space), ∑ t ∈ range (nt ↑b), cf (↑a) s * cf (↑b) t * pair (↑a) (↑b) s t x = ∑ i ∈ range (nt ↑b), 4 * π / big ^ 2 * (cf (↑a) s * cf (↑b) i * (angm (pw (↑a) s 0 + pw (↑b) i 0) (pw (↑a) s 1 + pw (↑b) i 1) (pw (↑a) s 2 + pw (↑b) i 2) * gam (pn (↑a) s + pn (↑b) i + 2) (al ↑a + al ↑b)))
  rw [int_sum _ fun _ => by fun_prop]
  --> ⊢ ∑ i ∈ range (nt ↑b), ∫ (x : Space), cf (↑a) s * cf (↑b) i * pair (↑a) (↑b) s i x = …
  refine sum_congr rfl fun t _ => ?_
  --> t : ℕ;  x✝ : t ∈ range (nt ↑b)
  --> ⊢ ∫ (x : Space), cf (↑a) s * cf (↑b) t * pair (↑a) (↑b) s t x = 4 * π / big ^ 2 * (cf (↑a) s * cf (↑b) t * (angm (pw (↑a) s 0 + pw (↑b) t 0) (pw (↑a) s 1 + pw (↑b) t 1) (pw (↑a) s 2 + pw (↑b) t 2) * gam (pn (↑a) s + pn (↑b) t + 2) (al ↑a + al ↑b)))
  rw [integral_const_mul, pair, mono_val _ _ (al2 _ _), mul_left_comm]; /-> ⊢ 4 * π / big ^ 2 * (cf (↑a) s * cf (↑b) t * (angm ((pv (↑a) s + pv (↑b) t) 0) ((pv (↑a) s + pv (↑b) t) 1) ((pv (↑a) s + pv (↑b) t) 2) * …)) = 4 * π / big ^ 2 * (cf (↑a) s * cf (↑b) t * (angm (pw (↑a) s 0 + pw (↑b) t 0) (pw (↑a) s 1 + pw (↑b) t 1) (pw (↑a) s 2 + pw (↑b) t 2) * gam (pn (↑a) s + pn (↑b) t + 2) (al ↑a + al ↑b))) -/ rfl

lemma eri_val (a b c d) :
    coul (fun x => φ a x * φ b x) (fun x => φ c x * φ d x) = (4 * π) ^ 2 / big ^ 3 * eri a b c d := by
  have X (a b) {g} (h : Nice g) : coul (fun x => φ a x * φ b x) g =
      ∑ s ∈ range (nt a), ∑ t ∈ range (nt b), cf a s * cf b t * coul g (pair a b s t) := by
    simp only [φφ]
    --> ⊢ coul (fun x => ∑ s ∈ range (nt ↑a), ∑ t ∈ range (nt ↑b), cf (↑a) s * cf (↑b) t * pair (↑a) (↑b) s t x) g = …
    rw [coul_sum _ (fun _ => by fun_prop) h]
    --> ⊢ ∑ i ∈ range (nt ↑a), coul (fun x => ∑ t ∈ range (nt ↑b), cf (↑a) i * cf (↑b) t * pair (↑a) (↑b) i t x) g = …
    refine sum_congr rfl fun s _ => ?_
    --> s : ℕ;  x✝ : s ∈ range (nt ↑a)
    --> ⊢ coul (fun x => ∑ t ∈ range (nt ↑b), cf (↑a) s * cf (↑b) t * pair (↑a) (↑b) s t x) g = …
    rw [coul_sum _ (fun _ => by fun_prop) h]
    --> ⊢ ∑ i ∈ range (nt ↑b), coul (fun x => cf (↑a) s * cf (↑b) i * pair (↑a) (↑b) s i x) g = …
    exact sum_congr rfl fun t _ => by rw [coul_smul, coul_comm]
  have l (a b s t) : dg (pv a s + pv b t) ≤ pn a s + pn b t := dg_add _ _ ▸ add_le_add (pv_le _ _) (pv_le _ _)
  rw [X a b (by fun_prop)]
  --> ⊢ ∑ s ∈ range (nt ↑a), ∑ t ∈ range (nt ↑b), cf (↑a) s * cf (↑b) t * coul (fun x => φ c x * φ d x) (pair (↑a) (↑b) s t) = …
  simp only [X c d (pair_nice _ _ _ _), eri, mul_sum]
  iterate 4 refine sum_congr rfl fun _ _ => ?_
  --> x✝⁷ : ℕ;  x✝⁶ : x✝⁷ ∈ range (nt ↑a);  x✝⁵ : ℕ;  x✝⁴ : x✝⁵ ∈ range (nt ↑b);  x✝³ : ℕ
  --> x✝² : x✝³ ∈ range (nt ↑c);  x✝¹ : ℕ;  x✝ : x✝¹ ∈ range (nt ↑d)  ⊢ (long)
  rw [pair, pair, coul_mono (al2 _ _) (al2 _ _) (l _ _ _ _) (l _ _ _ _)]
  simp only [Pi.add_apply, pv, Fin.val_zero, Fin.val_one, Fin.val_two]; ring

lemma ovl_pos (F : Facts) {a} (h : a < 14) : 0 < ovl a a := by simpa using F.1 a h a h

lemma orth (F : Facts) : Orth := by
  have := big_pos
  --> this : 0 < big
  refine ⟨fun a => ?_, fun a b => ?_⟩
  --> a : Fin 14  ⊢ 0 < ν a
  · have := ovl_pos F a.2
    --> this : 0 < ovl ↑a ↑a
    rw [ν, ovl_val]; /-> ⊢ 0 < 4 * π / big ^ 2 * ovl ↑a ↑a -/ positivity
  --> a b : Fin 14  ⊢ ∫ (x : Space), φ a x * φ b x = if a = b then ν a else 0
  · split_ifs with h
    --> h : a = b  ⊢ ∫ (x : Space), φ a x * φ b x = ν a
    · rw [h, ν]
    --> h : ¬a = b  ⊢ ∫ (x : Space), φ a x * φ b x = 0
    · have := F.1 a a.2 b b.2
      --> this : if ↑a = ↑b then 0 < ovl ↑a ↑b else ovl ↑a ↑b = 0
      rw [if_neg (Fin.val_ne_of_ne h)] at this
      --> this : ovl ↑a ↑b = 0
      rw [ovl_val, this, mul_zero]

lemma gg_val (F : Facts) (a b c d) :
    unit * coul (fun x => φ a x * φ b x) (fun x => φ c x * φ d x) = ν a * ν c * gg a b c d := by
  have := big_pos; have := ovl_pos F a.2; have := ovl_pos F c.2
  --> this✝¹ : 0 < big;  this✝ : 0 < ovl ↑a ↑a;  this : 0 < ovl ↑c ↑c
  simp only [eri_val, ν, ovl_val, gg]; /-> ⊢ unit * ((4 * π) ^ 2 / big ^ 3 * eri ↑a ↑b ↑c ↑d) = 4 * π / big ^ 2 * ovl ↑a ↑a * (4 * π / big ^ 2 * ovl ↑c ↑c) * (unit * big * eri ↑a ↑b ↑c ↑d / (ovl ↑a ↑a * ovl ↑c ↑c)) -/ field_simp

end Ion
end

/-! Integrals over the configurations of `N` electrons. -/
noncomputable section
namespace Ion
open MeasureTheory Filter Topology Finset Function

abbrev Cf (N : ℕ) := Fin N → Space
variable {N : ℕ}

lemma perm_mp (σ : Equiv.Perm (Fin N)) : MeasurePreserving (fun x : Cf N => x ∘ σ) :=
  volume_preserving_arrowCongr' σ.symm (.refl Space) (.id _)
lemma perm_int (σ : Equiv.Perm (Fin N)) (F : Cf N → ℝ) : ∫ x : Cf N, F (x ∘ σ) = ∫ x, F x :=
  (volume_preserving_arrowCongr' σ.symm (.refl Space) (.id _)).integral_comp' F

lemma swap_mp (i : Fin N) : MeasurePreserving (fun p : Cf N × Space => (update p.1 i p.2, p.1 i))
    (volume.prod volume) (volume.prod volume) := by
  have e := volume_preserving_piFinSuccAbove (fun _ : Fin (N + 1) => Space) 0
  --> e : MeasurePreserving (⇑(MeasurableEquiv.piFinSuccAbove (fun x => Space) 0)) volume volume
  convert Measure.measurePreserving_swap.comp (e.comp ((perm_mp (Equiv.swap 0 i.succ)).comp
    (e.symm.comp Measure.measurePreserving_swap))) using 1
  --> ⊢ … = Prod.swap ∘ ⇑(MeasurableEquiv.piFinSuccAbove (fun x => Space) 0) ∘ (fun x => x ∘ ⇑(Equiv.swap 0 i.succ)) ∘ ⇑(MeasurableEquiv.piFinSuccAbove (fun x => Space) 0).symm ∘ Prod.swap
  funext p
  --> p : Cf N × Space  ⊢ (update p.1 i p.2, p.1 i) = (Prod.swap ∘ …) p
  refine Prod.ext (funext fun j => ?_) ?_
  --> j : Fin N  ⊢ (update p.1 i p.2, p.1 i).1 j = (… p).1 j
  · by_cases h : j = i <;> simp [Fin.tail, h, Equiv.swap_apply_def]
  --> ⊢ (update p.1 i p.2, p.1 i).2 = (… p).2
  · simp

lemma ball_nice (R : ℝ) : Nice ((Metric.closedBall (0 : Space) R).indicator fun _ => 1) :=
  ⟨measurable_const.indicator measurableSet_closedBall, ⟨1, fun x => by unfold Set.indicator; /-> ⊢ |if x ∈ Metric.closedBall 0 R then (fun x => 1) x else 0| ≤ 1 -/ split_ifs <;> simp⟩,
    (integrableOn_const measure_closedBall_lt_top.ne).integrable_indicator measurableSet_closedBall⟩

def χ : ContDiffBump (0 : Space) := default
def w0 : Space → ℝ := χ.normed volume
lemma w0_nice : Nice w0 := .of_cont χ.continuous_normed χ.hasCompactSupport_normed
lemma w0_int : ∫ x, w0 x = 1 := χ.integral_normed

lemma slice (i : Fin N) {F : Cf N → ℝ} {w : Space → ℝ} (h : Integrable F) (k : Integrable w) :
    Integrable (fun x : Cf N => w (x i) * ∫ y, F (update x i y)) ∧
    ∫ x : Cf N, w (x i) * ∫ y, F (update x i y) = (∫ x, F x) * ∫ y, w y := by
  have I := (swap_mp i).integrable_comp_of_integrable (h.mul_prod k)
  --> I : Integrable ((fun z => F z.1 * w z.2) ∘ fun p => (update p.1 i p.2, p.1 i)) (volume.prod volume)
  simp only [mul_comm (w _), ← integral_mul_const (w _)]
  --> ⊢ Integrable (fun x => ∫ (a : Space), F (update x i a) * w (x i)) volume ∧ ∫ (x : Cf N) (a : Space), F (update x i a) * w (x i) = …
  refine ⟨I.integral_prod_left, (integral_prod _ I).symm.trans ?_⟩
  --> ⊢ ∫ (z : Cf N × Space), ((fun z => F z.1 * w z.2) ∘ fun p => (update p.1 i p.2, p.1 i)) z ∂volume.prod volume = …
  have := integral_map (swap_mp i).aemeasurable ((swap_mp i).map_eq.symm ▸ (h.mul_prod k).1)
  --> this : ∫ (y : (Fin N → Space) × Space), F y.1 * w y.2 ∂Measure.map (fun p => (update p.1 i p.2, p.1 i)) (volume.prod volume) = ∫ (x : Cf N × Space), F (update x.1 i x.2, x.1 i).1 * w (update x.1 i x.2, x.1 i).2 ∂volume.prod volume
  rw [(swap_mp i).map_eq, integral_prod_mul] at this
  --> this : (∫ (x : Fin N → Space), F x) * ∫ (y : Space), w y = …
  exact this.symm

lemma slice_eq (i : Fin N) {F : Cf N → ℝ} (h : Integrable F) :
    ∫ x, F x = ∫ x : Cf N, w0 (x i) * ∫ y, F (update x i y) := by
  rw [(slice i h w0_nice.int).2, w0_int, mul_one]

lemma slice_nonneg (i : Fin N) {F : Cf N → ℝ} (h : Integrable F) (k : ∀ x, 0 ≤ ∫ y, F (update x i y)) :
    0 ≤ ∫ x, F x := slice_eq i h ▸ integral_nonneg fun x => mul_nonneg (χ.nonneg_normed _) (k x)

lemma Nice.prod {f : Fin N → Space → ℝ} (h : ∀ i, Nice (f i)) : Nice fun x : Cf N => ∏ i, f i (x i) := by
  choose C k using fun i => (h i).bdd
  --> C : Fin N → ℝ;  k : ∀ (i : Fin N) (x : Space), |f i x| ≤ C i
  refine ⟨Finset.measurable_prod _ fun i _ => (h i).meas.comp (measurable_pi_apply i), ⟨∏ i, C i, fun x => ?_⟩,
    Integrable.fintype_prod fun i => (h i).int⟩
  --> x : Cf N  ⊢ |∏ i, f i (x i)| ≤ ∏ i, C i
  rw [abs_prod]; gcongr; /-> x : Fin N;  a✝ : x ∈ univ  ⊢ |f x (x✝ x)| ≤ C x -/ exact k _ _

lemma prod_upd {α : Type} (g : Fin N → α → ℝ) (x : Fin N → α) {s : Finset (Fin N)} {i} (h : i ∈ s) (y) :
    ∏ k ∈ s, g k (update x i y k) = g i y * ∏ k ∈ s.erase i, g k (x k) := by
  rw [← mul_prod_erase _ _ h, update_self]
  --> ⊢ g i y * ∏ x_1 ∈ s.erase i, g x_1 (update x i y x_1) = g i y * ∏ k ∈ s.erase i, g k (x k)
  congr 1; /-> ⊢ ∏ x_1 ∈ s.erase i, g x_1 (update x i y x_1) = ∏ k ∈ s.erase i, g k (x k) -/ exact prod_congr rfl fun k h => by rw [update_of_ne (ne_of_mem_erase h)]

lemma one_int (i : Fin N) {f : Fin N → Space → ℝ} {g : Space → ℝ} (h : ∀ i, Nice (f i)) (k : Integrable g) :
    Integrable fun x : Cf N => g (x i) * ∏ k ∈ univ.erase i, f k (x k) := by
  refine (Integrable.fintype_prod (f := update f i g) (μ := fun _ => volume) fun j => ?_).congr
    (ae_of_all _ fun x => prod_upd (fun k (f : Space → ℝ) => f (x k)) f (mem_univ i) g)
  --> j : Fin N  ⊢ Integrable (update f i g j) volume
  by_cases e : j = i <;> simp [e, k, (h j).int]

lemma one_val (i : Fin N) (f : Fin N → Space → ℝ) (g : Space → ℝ) :
    ∫ x : Cf N, g (x i) * ∏ k ∈ univ.erase i, f k (x k) = (∫ y, g y) * ∏ k ∈ univ.erase i, ∫ y, f k y := by
  rw [← prod_upd (fun _ (f : Space → ℝ) => ∫ y, f y) f (mem_univ i) g, ← integral_fintype_prod_volume_eq_prod]
  --> ⊢ ∫ (x : Cf N), g (x i) * ∏ k ∈ univ.erase i, f k (x k) = ∫ (x : Fin N → Space), ∏ i_1, update f i g i_1 (x i_1)
  exact integral_congr_ae (ae_of_all _ fun x => (prod_upd (fun k (f : Space → ℝ) => f (x k)) f (mem_univ i) g).symm)

/-- Integrable against Coulomb potentials and their squares. -/
def Sing (F : Cf N → ℝ) : Prop := ∀ i (p : Cf N → Space), Measurable p → (∀ x y, p (update x i y) = p x) →
  ∀ n ≤ 2, Integrable fun x => F x / ‖x i - p x‖ ^ n

lemma Sing.prod {f : Fin N → Space → ℝ} (h : ∀ i, Nice (f i)) : Sing fun x : Cf N => ∏ i, f i (x i) := by
  intro i p m hp n hn
  --> i : Fin N;  p : Cf N → Space;  m : Measurable p
  --> hp : ∀ (x : Fin N → Space) (y : Space), p (update x i y) = p x;  n : ℕ;  hn : n ≤ 2
  --> ⊢ Integrable (fun x => (fun x => ∏ i, f i (x i)) x / ‖x i - p x‖ ^ n) volume
  have a : Nice fun x : Cf N => ∏ k, update f i w0 k (x k) :=
    Nice.prod fun j => by by_cases e : j = i <;> simp [e, w0_nice, h j]
  refine ((swap_mp i).integrable_comp_of_integrable (a.sing_prod (h i) m hn)).integral_prod_left.congr
    (ae_of_all _ fun x => ?_)
  --> x : Cf N
  --> ⊢ (fun x => ∫ (y : Space), ((fun z => (∏ k, update f i w0 k (z.1 k)) * (f i z.2 / ‖z.2 - p z.1‖ ^ n)) ∘ fun p => (update p.1 i p.2, p.1 i)) (x, y)) x = … x
  simp only [comp, hp, prod_upd (update f i w0) x (mem_univ i), integral_mul_const, update_self, w0_int]
  --> ⊢ (1 * ∏ k ∈ univ.erase i, update f i w0 k (x k)) * (f i (x i) / ‖x i - p x‖ ^ n) = (∏ i, f i (x i)) / ‖x i - p x‖ ^ n
  rw [← mul_prod_erase _ _ (mem_univ i), prod_congr rfl fun k h => by rw [update_of_ne (ne_of_mem_erase h)]]
  --> ⊢ (1 * ∏ k ∈ univ.erase i, f k (x k)) * (f i (x i) / ‖x i - p x‖ ^ n) = (f i (x i) * ∏ x_1 ∈ univ.erase i, f x_1 (x x_1)) / ‖x i - p x‖ ^ n
  ring

lemma Sing.mul {F G : Cf N → ℝ} (h : Sing F) (k : Nice G) : Sing fun x => G x * F x :=
  fun i p m hp n hn => by simpa only [mul_div_assoc] using k.mul_int (h i p m hp n hn)
lemma Sing.sq {F : Cf N → ℝ} (h : Sing F) (k : Nice F) : Sing fun x => F x ^ 2 := by
  simpa only [pow_two] using h.mul k

lemma Sing.of_cont {F : Cf N → ℝ} (h : Continuous F) (k : HasCompactSupport F) : Sing F := by
  obtain ⟨R, hR⟩ := k.isBounded.exists_norm_le
  --> R : ℝ;  hR : ∀ x ∈ tsupport F, ‖x‖ ≤ R
  convert (Sing.prod fun _ => ball_nice R).mul (.of_cont h k) using 2 with x
  --> x : Cf N  ⊢ F x = F x * ∏ i, (Metric.closedBall 0 R).indicator (fun x => 1) (x i)
  by_cases z : F x = 0
  --> z : F x = 0
  · simp [z]
  --> z : ¬F x = 0
  · simp [(norm_le_pi_norm x _).trans (hR x (subset_tsupport _ z))]

lemma Sing.ee {F : Cf N → ℝ} (h : Sing F) {i j} (e : j ∈ Iio i) {n} (hn : n ≤ 2) :
    Integrable fun x => F x / ‖x i - x j‖ ^ n :=
  h i (· j) (measurable_pi_apply j) (fun x y => update_of_ne (mem_Iio.1 e).ne _ _) n hn
lemma Sing.ee1 {F : Cf N → ℝ} (h : Sing F) {i j} (e : j ∈ Iio i) : Integrable fun x => F x / ‖x i - x j‖ := by
  simpa using h.ee e one_le_two
lemma Sing.ne {F : Cf N → ℝ} (h : Sing F) (i) : Integrable fun x => F x / ‖x i‖ := by
  simpa using h i (fun _ => 0) measurable_const (fun _ _ => rfl) 1 one_le_two

def Vee (x : Cf N) : ℝ := ∑ i, ∑ j ∈ Iio i, 1 / ‖x i - x j‖
def Vne (x : Cf N) : ℝ := ∑ i, 1 / ‖x i‖

lemma Sing.vee {F : Cf N → ℝ} (h : Sing F) : Integrable fun x => Vee x * F x := by
  simp only [Vee, sum_mul, one_div_mul_eq_div]
  --> ⊢ Integrable (fun x => ∑ x_1, ∑ x_2 < x_1, F x / ‖x x_1 - x x_2‖) volume
  exact integrable_finsetSum _ fun i _ => integrable_finsetSum _ fun j e => h.ee1 e

lemma Sing.vee2 {F : Cf N → ℝ} (h : Sing F) (k : Nice F) : Integrable fun x => (Vee x * F x) ^ 2 := by
  simp only [Vee, sum_mul, one_div_mul_eq_div]
  --> ⊢ Integrable (fun x => (∑ x_1, ∑ x_2 < x_1, F x / ‖x x_1 - x x_2‖) ^ 2) volume
  refine MemLp.integrable_sq (memLp_finsetSum _ fun i _ => memLp_finsetSum _ fun j e => ?_)
  --> i : Fin N;  x✝ : i ∈ univ;  j : Fin N;  e : j ∈ Iio i  ⊢ MemLp (fun x => F x / ‖x i - x j‖) 2 volume
  refine (memLp_two_iff_integrable_sq (k.meas.div (by fun_prop)).aestronglyMeasurable).2 ?_
  --> ⊢ Integrable (fun x => (F / fun x => ‖x i - x j‖) x ^ 2) volume
  simpa [div_pow] using (h.sq k).ee e le_rfl

lemma two_val {f : Fin N → Space → ℝ} (h : ∀ i, Nice (f i)) : ∫ x : Cf N, Vee x * ∏ k, f k (x k) =
    ∑ i, ∑ j ∈ Iio i, coul (f j) (f i) * ∏ k ∈ (univ.erase i).erase j, ∫ y, f k y := by
  have s := Sing.prod h
  --> s : Sing fun x => ∏ i, f i (x i)
  simp only [Vee, sum_mul, one_div_mul_eq_div]
  --> ⊢ ∫ (x : Cf N), ∑ x_1, ∑ x_2 < x_1, (∏ k, f k (x k)) / ‖x x_1 - x x_2‖ = …
  rw [integral_finsetSum _ fun i _ => integrable_finsetSum _ fun j e => s.ee1 e]
  --> ⊢ ∑ i, ∫ (a : Cf N), ∑ i_1 < i, (∏ i, f i (a i)) / ‖a i - a i_1‖ = …
  refine sum_congr rfl fun i _ => ?_
  --> i : Fin N;  x✝ : i ∈ univ
  --> ⊢ ∫ (a : Cf N), ∑ i_1 < i, (∏ i, f i (a i)) / ‖a i - a i_1‖ = ∑ j < i, coul (f j) (f i) * ∏ k ∈ (univ.erase i).erase j, ∫ (y : Space), f k y
  rw [integral_finsetSum _ fun j e => s.ee1 e]
  --> ⊢ ∑ i_1 < i, ∫ (a : Cf N), (∏ i, f i (a i)) / ‖a i - a i_1‖ = …
  refine sum_congr rfl fun j e => ?_
  --> j : Fin N;  e : j ∈ Iio i  ⊢ ∫ (a : Cf N), (∏ i, f i (a i)) / ‖a i - a j‖ = …
  have m : j ∈ univ.erase i := by simpa using (mem_Iio.1 e).ne
  have := one_val i (update f j fun x => f j x * ∫ y, f i y / ‖y - x‖) w0
  --> this : ∫ (x : Cf N), w0 (x i) * ∏ k ∈ univ.erase i, update f j (fun x => f j x * ∫ (y : Space), f i y / ‖y - x‖) k (x k) = (∫ (y : Space), w0 y) * ∏ k ∈ univ.erase i, ∫ (y : Space), update f j (fun x => f j x * ∫ (y : Space), f i y / ‖y - x‖) k y
  rw [w0_int, one_mul, prod_upd (fun _ (f : Space → ℝ) => ∫ y, f y) f m] at this
  --> this : … = (∫ (y : Space), f j y * ∫ (y_1 : Space), f i y_1 / ‖y_1 - y‖) * ∏ k ∈ (univ.erase i).erase j, ∫ (y : Space), f k y
  rw [slice_eq i (s.ee1 e), coul_eq (h j) (h i), ← this]
  --> ⊢ ∫ (x : Cf N), w0 (x i) * ∫ (y : Space), (∏ i_1, f i_1 (update x i y i_1)) / ‖update x i y i - update x i y j‖ = ∫ (x : Cf N), w0 (x i) * ∏ k ∈ univ.erase i, update f j (fun x => f j x * ∫ (y : Space), f i y / ‖y - x‖) k (x k)
  congr 1; ext x
  --> x : Cf N
  --> ⊢ w0 (x i) * ∫ (y : Space), (∏ i_1, f i_1 (update x i y i_1)) / ‖update x i y i - update x i y j‖ = w0 (x i) * ∏ k ∈ univ.erase i, update f j (fun x => f j x * ∫ (y : Space), f i y / ‖y - x‖) k (x k)
  rw [prod_upd (fun k (f : Space → ℝ) => f (x k)) f m, mul_right_comm (f j _), mul_prod_erase _ (fun k => f k (x k)) m]
  --> ⊢ … = w0 (x i) * ((∏ x_1 ∈ univ.erase i, f x_1 (x x_1)) * ∫ (y : Space), f i y / ‖y - x j‖)
  simp only [prod_upd f x (mem_univ i), update_self, update_of_ne (ne_of_mem_erase m), mul_comm (f i _),
    mul_div_assoc, integral_const_mul]

abbrev Tup (N : ℕ) := Fin N → Fin 14

/-- The wave function with coefficients `c` on products of the orbitals `f`. -/
def Psi (f : Fin 14 → Space → ℝ) (c : Tup N → ℝ) (x : Cf N) : ℝ := ∑ t, c t * ∏ i, f (t i) (x i)

lemma Psi_nice {f : Fin 14 → Space → ℝ} (h : ∀ a, Nice (f a)) (c : Tup N → ℝ) : Nice (Psi f c) :=
  Nice.sum _ fun t => (Nice.prod fun i => h (t i)).const_mul _
lemma Psi_sing {f : Fin 14 → Space → ℝ} (h : ∀ a, Nice (f a)) (c : Tup N → ℝ) : Sing (Psi f c) := by
  intro i p m hp n hn
  --> i : Fin N;  p : Cf N → Space;  m : Measurable p
  --> hp : ∀ (x : Fin N → Space) (y : Space), p (update x i y) = p x;  n : ℕ;  hn : n ≤ 2
  --> ⊢ Integrable (fun x => Psi f c x / ‖x i - p x‖ ^ n) volume
  simp only [Psi, sum_div, mul_div_assoc]
  --> ⊢ Integrable (fun x => ∑ x_1, c x_1 * ((∏ i, f (x_1 i) (x i)) / ‖x i - p x‖ ^ n)) volume
  exact integrable_finsetSum _ fun t _ => (Sing.prod (fun i => h (t i)) i p m hp n hn).const_mul _
lemma Psi_sq (f) (c : Tup N → ℝ) (x) :
    Psi f c x ^ 2 = ∑ t, ∑ u, c t * c u * ∏ i, f (t i) (x i) * f (u i) (x i) := by
  simp only [Psi, pow_two, sum_mul_sum, prod_mul_distrib]
  --> ⊢ ∑ i, ∑ j, (c i * ∏ i_1, f (i i_1) (x i_1)) * (c j * ∏ i, f (j i) (x i)) = ∑ x_1, ∑ x_2, c x_1 * c x_2 * ((∏ x_3, f (x_1 x_3) (x x_3)) * ∏ x_3, f (x_2 x_3) (x x_3))
  exact sum_congr rfl fun _ _ => sum_congr rfl fun _ _ => by ring

lemma dbl_int (c : Tup N → ℝ) {F : Tup N → Tup N → Cf N → ℝ} (h : ∀ t u, Integrable (F t u)) :
    ∫ x, ∑ t, ∑ u, c t * c u * F t u x = ∑ t, ∑ u, c t * c u * ∫ x, F t u x := by
  rw [integral_finsetSum _ fun t _ => integrable_finsetSum _ fun u _ => (h t u).const_mul _]
  --> ⊢ ∑ i, ∫ (a : Cf N), ∑ i_1, c i * c i_1 * F i i_1 a ∂volume = ∑ t, ∑ u, c t * c u * ∫ (x : Cf N), F t u x
  refine sum_congr rfl fun t _ => ?_
  --> t : Tup N;  x✝ : t ∈ univ
  --> ⊢ ∫ (a : Cf N), ∑ i, c t * c i * F t i a ∂volume = ∑ u, c t * c u * ∫ (x : Cf N), F t u x
  simp only [integral_finsetSum _ fun u _ => (h t u).const_mul _, integral_const_mul]

/-- Antisymmetric within each spin. -/
def Anti {α : Type} (up : ℕ) (c : (Fin N → α) → ℝ) : Prop :=
  ∀ i j : Fin N, i ≠ j → (i.val < up ↔ j.val < up) → ∀ t, c (t ∘ Equiv.swap i j) = -c t
/-- The first two shells are full. -/
def Good (up : ℕ) (t : Tup N) : Prop :=
  ∀ a : Fin 14, a.val < 5 → ∀ σ : Bool, ∃ i : Fin N, decide (i.val < up) = σ ∧ t i = a
/-- The coefficients of an unperturbed ground state. -/
def Adm (up : ℕ) (c : Tup N → ℝ) : Prop := Anti up c ∧ ∀ t, ¬Good up t → c t = 0

def en (z l : ℝ) (ψ : Cf N → ℝ) : ℝ := ∫ x, (kinetic ψ x + (l * Vee x - z * Vne x) * ψ x ^ 2)
def Bound (N up : ℕ) (z l E : ℝ) : Prop := ∀ ψ : Cf N → ℝ, ContDiff ℝ (⊤ : ℕ∞) ψ → HasCompactSupport ψ →
  Anti up ψ → E * ∫ x, ψ x ^ 2 ≤ en z l ψ

lemma bound_iff (up Z E) : EnergyAtLeast N up [(Z, !₂[0, 0, 0])] E ↔ Bound N up Z 1 E := by
  have z : (!₂[0, 0, 0] : Space) = 0 := by ext i; /-> i : Fin 3  ⊢ !₂[0, 0, 0].ofLp i = WithLp.ofLp 0 i -/ fin_cases i <;> rfl
  have (x : Cf N) : potential [(Z, !₂[0, 0, 0])] x = 1 * Vee x - Z * Vne x := by
    simp [potential, z, Vee, Vne, mul_sum, div_eq_mul_inv]
  simp only [EnergyAtLeast, this]; /-> ⊢ (∀ (ψ : (Fin N → Space) → ℝ), ContDiff ℝ (↑⊤) ψ → HasCompactSupport ψ → (∀ (i j : Fin N), i ≠ j → (↑i < up ↔ ↑j < up) → ∀ (x : Fin N → Space), ψ (x ∘ ⇑(Equiv.swap i j)) = -ψ x) → E * ∫ (x : Fin N → Space), ψ x ^ 2 ≤ ∫ (x : Fin N → Space), kinetic ψ x + (1 * Vee x - Z * Vne x) * ψ x ^ 2) ↔ Bound N up Z 1 E -/ rfl

lemma Bound.scale {up z l E} (h : Bound N up z l E) {s : ℝ} (hs : 0 < s) : Bound N up (z / s) (l / s) (E / s ^ 2) := by
  intro ψ a b c
  --> ψ : Cf N → ℝ;  a : ContDiff ℝ (↑⊤) ψ;  b : HasCompactSupport ψ;  c : Anti up ψ
  --> ⊢ E / s ^ 2 * ∫ (x : Cf N), ψ x ^ 2 ≤ en (z / s) (l / s) ψ
  have := h (fun x => ψ (s • x)) (a.comp (contDiff_const_smul s)) (b.comp_smul hs.ne')
    fun i j n e x => c i j n e (s • x)
  --> this : E * ∫ (x : Cf N), ψ (s • x) ^ 2 ≤ en z l fun x => ψ (s • x)
  have e (x : Cf N) : kinetic (fun x => ψ (s • x)) x + (l * Vee x - z * Vne x) * ψ (s • x) ^ 2 =
      s ^ 2 * (kinetic ψ (s • x) + (l / s * Vee (s • x) - z / s * Vne (s • x)) * ψ (s • x) ^ 2) := by
    have e1 : kinetic (fun x => ψ (s • x)) x = s ^ 2 * kinetic ψ (s • x) := by
      simp [kinetic, fderiv_comp_smul, mul_sum, mul_pow, mul_div_assoc]
    have e2 : Vee (s • x) = Vee x / s := by simp [Vee, ← smul_sub, norm_smul, abs_of_pos hs, div_eq_mul_inv, sum_mul]
    have e3 : Vne (s • x) = Vne x / s := by simp [Vne, norm_smul, abs_of_pos hs, div_eq_mul_inv, sum_mul]
    rw [e1, e2, e3]; /-> ⊢ s ^ 2 * kinetic ψ (s • x) + … = s ^ 2 * (kinetic ψ (s • x) + (l / s * (Vee x / s) - z / s * (Vne x / s)) * ψ (s • x) ^ 2) -/ field_simp
  simp only [en, e, integral_const_mul] at this
  --> this : E * ∫ (x : Cf N), ψ (s • x) ^ 2 ≤ s ^ 2 * ∫ (a : Fin N → Space), kinetic ψ (s • a) + (l / s * Vee (s • a) - z / s * Vne (s • a)) * ψ (s • a) ^ 2
  rw [Measure.integral_comp_smul volume (fun x => ψ x ^ 2),
    Measure.integral_comp_smul volume (fun x => kinetic ψ x + (l / s * Vee x - z / s * Vne x) * ψ x ^ 2),
    smul_eq_mul, smul_eq_mul, mul_left_comm, mul_left_comm (s ^ 2)] at this
  --> this : |(s ^ Module.finrank ℝ (Cf N))⁻¹| * (E * ∫ (x : Cf N), ψ x ^ 2) ≤ |(s ^ Module.finrank ℝ (Fin N → Space))⁻¹| * (s ^ 2 * ∫ (x : Fin N → Space), kinetic ψ x + (l / s * Vee x - z / s * Vne x) * ψ x ^ 2)
  rw [div_mul_eq_mul_div, div_le_iff₀' (by positivity)]
  --> ⊢ E * ∫ (x : Cf N), ψ x ^ 2 ≤ s ^ 2 * en (z / s) (l / s) ψ
  exact le_of_mul_le_mul_left this (by positivity)

end Ion
end

/-! First-order degenerate perturbation theory bounds the energy from below. -/
noncomputable section
namespace Ion
open MeasureTheory Filter Topology Finset Function
variable {N : ℕ}

def νt (t : Tup N) : ℝ := ∏ i, ν (t i)
lemma νt_pos [Orth] (t : Tup N) : 0 < νt t := prod_pos fun _ _ => Orth.pos _
lemma νt_perm (t : Tup N) (σ : Equiv.Perm (Fin N)) : νt (t ∘ σ) = νt t := Equiv.prod_comp σ fun i => ν (t i)
def Φ (t : Tup N) : NF (Cf N) := ⟨fun x => ∏ i, φ (t i) (x i), Nice.prod fun i => φ_nice (t i)⟩
def Ψ (c : Tup N → ℝ) : NF (Cf N) := ∑ t, c t • Φ t
lemma Ψ_val (c : Tup N → ℝ) : (Ψ c).1 = Psi φ c := by ext; /-> x✝ : Cf N  ⊢ ↑(Ψ c) x✝ = Psi φ c x✝ -/ simp [Ψ, Φ, Psi]

lemma ip_ΦΦ [Orth] (t u : Tup N) : ip (Φ t) (Φ u) = if t = u then νt t else 0 := by
  simp only [ip_def, Φ, ← prod_mul_distrib]
  --> ⊢ ∫ (x : Cf N), ∏ x_1, φ (t x_1) (x x_1) * φ (u x_1) (x x_1) = if t = u then νt t else 0
  rw [integral_fintype_prod_volume_eq_prod fun i y => φ (t i) y * φ (u i) y]
  --> ⊢ ∏ i, ∫ (x : Space), φ (t i) x * φ (u i) x = if t = u then νt t else 0
  simp [Orth.eq, prod_ite_zero, νt, funext_iff]
lemma ip_Ψ (c : Tup N → ℝ) (F) : ip (Ψ c) F = ∑ t, c t * ip (Φ t) F := by simp [Ψ]
lemma ip_ΨΨ [Orth] (c : Tup N → ℝ) : ip (Ψ c) (Ψ c) = ∑ t, c t * (c t * νt t) := by
  rw [ip_Ψ]; /-> ⊢ ∑ t, c t * (ip (Φ t)) (Ψ c) = ∑ t, c t * (c t * νt t) -/ simp [Ψ, ip_ΦΦ]
lemma norm_Psi [Orth] (c : Tup N → ℝ) : ∫ x, Psi φ c x ^ 2 = ∑ t, c t * (c t * νt t) := by
  simp only [← ip_ΨΨ, ip_def, Ψ_val, pow_two]

lemma dist_Ψ [Orth] (F) (c : Tup N → ℝ) : ip (F - Ψ c) (F - Ψ c) =
    ip F F - ∑ t, (2 * (c t * ip (Φ t) F) - c t * (c t * νt t)) := by
  rw [sum_sub_distrib, ← mul_sum, ← ip_ΨΨ, ← ip_Ψ]
  --> ⊢ (ip (F - Ψ c)) (F - Ψ c) = (ip F) F - (2 * (ip (Ψ c)) F - (ip (Ψ c)) (Ψ c))
  simp only [map_sub, LinearMap.sub_apply, ip_comm F (Ψ c)]; /-> ⊢ (ip F) F - (ip (Ψ c)) F - ((ip (Ψ c)) F - (ip (Ψ c)) (Ψ c)) = (ip F) F - (2 * (ip (Ψ c)) F - (ip (Ψ c)) (Ψ c)) -/ ring

open Classical in
/-- The coefficients of the projection on the products that satisfy `p`, and their weight. -/
def co (p : Tup N → Prop) (F : NF (Cf N)) (t : Tup N) : ℝ := if p t then ip (Φ t) F / νt t else 0
def ms (p : Tup N → Prop) (F : NF (Cf N)) (t : Tup N) : ℝ := co p F t * (co p F t * νt t)

lemma dist_co [Orth] (F : NF (Cf N)) (p) : ip (F - Ψ (co p F)) (F - Ψ (co p F)) = ip F F - ∑ t, ms p F t := by
  rw [dist_Ψ]; congr 2; ext t
  --> t : Tup N  ⊢ 2 * (co p F t * (ip (Φ t)) F) - co p F t * (co p F t * νt t) = ms p F t
  have := νt_pos t
  --> this : 0 < νt t
  unfold ms co; split_ifs
  --> h✝ : p t
  --> ⊢ 2 * ((ip (Φ t)) F / νt t * (ip (Φ t)) F) - (ip (Φ t)) F / νt t * ((ip (Φ t)) F / νt t * νt t) = (ip (Φ t)) F / νt t * ((ip (Φ t)) F / νt t * νt t)
  · field_simp; /-> ⊢ (ip (Φ t)) F ^ 2 * (2 - 1) = (ip (Φ t)) F ^ 2 -/ ring
  --> h✝ : ¬p t  ⊢ 2 * (0 * (ip (Φ t)) F) - 0 * (0 * νt t) = 0 * (0 * νt t)
  · simp

def mg (i : Fin N) (a : Fin 14) (F : Cf N → ℝ) (x : Cf N) : ℝ := ∫ y, φ a y * F (update x i y)

lemma mg_int (i : Fin N) (a) {F : Cf N → ℝ} (h : Nice F) (x) : Integrable fun y => φ a y * F (update x i y) := by
  obtain ⟨C, k⟩ := h.bdd
  --> C : ℝ;  k : ∀ (x : Cf N), |F x| ≤ C
  exact (φ_nice a).int.mul_bdd (h.meas.comp (measurable_update x)).aestronglyMeasurable (ae_of_all _ fun _ => k _)

lemma P_nice (i : Fin N) (a) {F : Cf N → ℝ} (h : Nice F) : Nice fun x => φ a (x i) * mg i a F x := by
  obtain ⟨C, k⟩ := h.bdd
  --> C : ℝ;  k : ∀ (x : Cf N), |F x| ≤ C
  obtain ⟨D, l⟩ := (φ_nice a).bdd
  --> D : ℝ;  l : ∀ (x : Space), |φ a x| ≤ D
  have m := (φ_nice a).meas
  --> m : Measurable (φ a)
  refine ⟨(m.comp (measurable_pi_apply i)).mul ?_, ⟨D * ∫ y, |φ a y| * C, fun x => ?_⟩, ?_⟩
  --> ⊢ Measurable (mg i a F)
  · exact ((m.comp measurable_snd).mul (h.meas.comp measurable_update')).stronglyMeasurable.integral_prod_right'.measurable
  --> x : Cf N  ⊢ |φ a (x i) * mg i a F x| ≤ D * ∫ (y : Space), |φ a y| * C
  · rw [abs_mul]
    --> ⊢ |φ a (x i)| * |mg i a F x| ≤ D * ∫ (y : Space), |φ a y| * C
    refine mul_le_mul (l _) (norm_integral_le_of_norm_le ((φ_nice a).int.abs.mul_const C)
      (ae_of_all _ fun y => ?_) (f := fun y => φ a y * F (update x i y))) (abs_nonneg _) ((abs_nonneg _).trans (l 0))
    --> y : Space  ⊢ ‖φ a y * F (update x i y)‖ ≤ |φ a y| * C
    rw [Real.norm_eq_abs, abs_mul]; gcongr; /-> ⊢ |F (update x i y)| ≤ C -/ exact k _
  --> ⊢ Integrable (fun x => φ a (x i) * mg i a F x) volume
  · simpa [mg] using (slice i (h.bdd_mul (m.comp (measurable_pi_apply i)) D fun _ => l _).int (φ_nice a).int).1

/-- The projection of electron `i` on orbital `a`. -/
def P (i : Fin N) (a : Fin 14) : NF (Cf N) →ₗ[ℝ] NF (Cf N) where
  toFun F := ⟨fun x => φ a (x i) * mg i a F.1 x / ν a, (P_nice i a (nf F)).div_const _⟩
  map_add' F G := by
    --> ⊢ ⟨fun x => φ a (x i) * mg i a (↑(F + G)) x / ν a, ⋯⟩ = ⟨fun x => φ a (x i) * mg i a (↑F) x / ν a, ⋯⟩ + ⟨fun x => φ a (x i) * mg i a (↑G) x / ν a, ⋯⟩
    ext x; /-> x : Cf N  ⊢ ↑… x = ↑(… + …) x -/ simp [mg, mul_add, integral_add (mg_int i a (nf F) x) (mg_int i a (nf G) x), add_div]
  map_smul' c F := by
    --> ⊢ ⟨fun x => φ a (x i) * mg i a (↑(c • F)) x / ν a, ⋯⟩ = (RingHom.id ℝ) c • ⟨fun x => φ a (x i) * mg i a (↑F) x / ν a, ⋯⟩
    ext x; /-> x : Cf N  ⊢ ↑… x = ↑((RingHom.id ℝ) c • …) x -/ simp [mg, mul_left_comm _ c, integral_const_mul, mul_div_assoc]

lemma P_val (i : Fin N) (a F x) : (P i a F).1 x = φ a (x i) * (mg i a F.1 x / ν a) := mul_div_assoc _ _ _
lemma mg_upd (i : Fin N) (a F x y) : mg i a F (update x i y) = mg i a F x := by simp [mg]

lemma P_symm (i : Fin N) (a F G) : ip (P i a F) G = ip F (P i a G) := by
  have this (F G) : ip F (P i a G) = ∫ x, w0 (x i) * (mg i a F.1 x * mg i a G.1 x / ν a) := by
    rw [ip_def, slice_eq i ((nf _).mul (nf _)).int]
    --> ⊢ ∫ (x : Cf N), w0 (x i) * ∫ (y : Space), ↑F (update x i y) * ↑((P i a) G) (update x i y) = …
    congr 1; ext x; congr 1
    --> x : Cf N
    --> ⊢ ∫ (y : Space), ↑F (update x i y) * ↑((P i a) G) (update x i y) = mg i a (↑F) x * mg i a (↑G) x / ν a
    simp only [P_val, mg_upd, update_self, ← mul_assoc, integral_mul_const, mul_comm _ (φ a _), mul_div_assoc]; /-> ⊢ (∫ (a_1 : Space), φ a a_1 * ↑F (update x i a_1)) * (mg i a (↑G) x / ν a) = mg i a (↑F) x * (mg i a (↑G) x / ν a) -/ rfl
  rw [ip_comm, this, this]; /-> ⊢ ∫ (x : Cf N), w0 (x i) * (mg i a (↑G) x * mg i a (↑F) x / ν a) = ∫ (x : Cf N), w0 (x i) * (mg i a (↑F) x * mg i a (↑G) x / ν a) -/ simp only [mul_comm]

lemma P_fac [Orth] (i : Fin N) (a b) {F : NF (Cf N)} (G : Cf N → ℝ) (h : ∀ x y, F.1 (update x i y) = φ b y * G x) :
    P i a F = if a = b then F else 0 := by
  ext x
  --> x : Cf N  ⊢ ↑((P i a) F) x = ↑(if a = b then F else 0) x
  have := h x (x i)
  --> this : ↑F (update x i (x i)) = φ b (x i) * G x
  rw [update_eq_self] at this
  --> this : ↑F x = φ b (x i) * G x
  simp only [P_val, mg, h, ← mul_assoc, integral_mul_const, Orth.eq]
  --> ⊢ φ a (x i) * ((if a = b then ν a else 0) * G x / ν a) = ↑(if a = b then F else 0) x
  split_ifs with e <;> simp [this, e, (Orth.pos _).ne']
lemma PP [Orth] (i : Fin N) (a b F) : P i a (P i b F) = if a = b then P i b F else 0 :=
  P_fac i a b _ fun x y => by rw [P_val, mg_upd, update_self]
lemma PΦ [Orth] (i : Fin N) (a t) : P i a (Φ t) = if a = t i then Φ t else 0 :=
  P_fac i a _ _ fun x y => prod_upd (fun k => φ (t k)) x (mem_univ i) y

lemma pauli {i j : Fin N} (n : i ≠ j) (a) {F : NF (Cf N)} (h : ∀ x, F.1 (x ∘ Equiv.swap i j) = -F.1 x) :
    P i a (P j a F) = 0 := by
  ext x
  --> x : Cf N  ⊢ ↑((P i a) ((P j a) F)) x = ↑0 x
  obtain ⟨C, k⟩ := (nf F).bdd
  --> C : ℝ;  k : ∀ (x : Cf N), |↑F x| ≤ C
  have s := integral_integral_swap (f := fun y z => φ a y * φ a z * F.1 (update (update x i y) j z))
    (((φ_nice a).int.mul_prod (φ_nice a).int).mul_bdd ((nf F).meas.comp (by fun_prop)).aestronglyMeasurable
      (ae_of_all _ fun _ => k _))
  --> s : ∫ (x_1 : Space), ∫ (y : Space), φ a x_1 * φ a y * ↑F (update (update x i x_1) j y) ∂volume ∂volume = ∫ (y : Space), ∫ (x_1 : Space), φ a x_1 * φ a y * ↑F (update (update x i x_1) j y) ∂volume ∂volume
  have e (y z) : φ a y * φ a z * F.1 (update (update x i y) j z) = -(φ a z * φ a y * F.1 (update (update x i z) j y)) := by
    rw [← mul_neg, ← h, mul_comm (φ a y)]; congr 1; refine congrArg F.1 (funext fun k => ?_)
    --> k : Fin N  ⊢ update (update x i y) j z k = (update (update x i z) j y ∘ ⇑(Equiv.swap i j)) k
    simp only [comp, Equiv.swap_apply_def, update_apply]; /-> ⊢ (if k = j then z else if k = i then y else x k) = if (if k = i then j else if k = j then i else k) = j then y else if (if k = i then j else if k = j then i else k) = i then z else x (if k = i then j else if k = j then i else k) -/ grind
  conv_rhs at s => enter [2, z, 2, y]; rw [e]
  --> s : … = ∫ (z : Space), ∫ (y : Space), -(φ a z * φ a y * ↑F (update (update x i z) j y)) ∂volume ∂volume
  simp only [integral_neg, self_eq_neg, mul_assoc, integral_const_mul] at s
  --> s : ∫ (x_1 : Space), φ a x_1 * ∫ (a_1 : Space), φ a a_1 * ↑F (update (update x i x_1) j a_1) ∂volume ∂volume = 0
  have r (p q r : ℝ) : p * (q * (r / ν a)) = q / ν a * (p * r) := by ring
  simp only [P_val, mg, update_of_ne n.symm, r, integral_const_mul, s]; /-> ⊢ φ a (x i) * (φ a (x j) / ν a * 0 / ν a) = ↑0 x -/ simp

lemma proj_sum {ι : Type} [DecidableEq ι] (s : Finset ι) (Q : ι → NF (Cf N) →ₗ[ℝ] NF (Cf N))
    (sy : ∀ i F G, ip (Q i F) G = ip F (Q i G)) (F G)
    (h : ∀ i ∈ s, ∀ j ∈ s, Q i (Q j G) = if i = j then Q j G else 0) :
    ip (F - ∑ i ∈ s, Q i F) (∑ i ∈ s, Q i G) = 0 := by
  rw [map_sum]
  --> ⊢ ∑ x ∈ s, (ip (F - ∑ i ∈ s, (Q i) F)) ((Q x) G) = 0
  refine sum_eq_zero fun j hj => ?_
  --> j : ι;  hj : j ∈ s  ⊢ (ip (F - ∑ i ∈ s, (Q i) F)) ((Q j) G) = 0
  simp only [map_sub, map_sum, LinearMap.sub_apply, LinearMap.sum_apply, sy]
  --> ⊢ (ip F) ((Q j) G) - ∑ x ∈ s, (ip F) ((Q x) ((Q j) G)) = 0
  rw [← map_sum, sum_congr rfl fun i hi => h i hi j hj]; /-> ⊢ (ip F) ((Q j) G) - (ip F) (∑ i ∈ s, if i = j then (Q j) G else 0) = 0 -/ simp [hj]

lemma dist_span [Orth] (F : NF (Cf N)) :
    ip F F - ∑ t, ms (fun _ => True) F t ≤ ∑ i, (ip F F - ∑ a, ip (P i a F) F) := by
  let W (s : Finset (Fin N)) := Submodule.span ℝ {F : NF (Cf N) | ∃ (t : Tup N) (G : Cf N → ℝ),
    (∀ x x', (∀ i ∉ s, x i = x' i) → G x = G x') ∧ ∀ x, F.1 x = (∏ i ∈ s, φ (t i) (x i)) * G x}
  have key (s) : ∃ G ∈ W s, ip (F - G) (F - G) ≤ ∑ i ∈ s, (ip F F - ∑ a, ip (P i a F) F) := by
    induction s using Finset.induction_on with
    --> ⊢ ∃ G ∈ W ∅, (ip (F - G)) (F - G) ≤ ∑ i ∈ ∅, ((ip F) F - ∑ a, (ip ((P i a) F)) F)
    | empty => exact ⟨F, Submodule.subset_span ⟨0, F.1, fun x x' h => congrArg _ (funext fun i => h i (by simp)),
        by simp⟩, by simp⟩
    | insert i s hi ih =>
      --> i : Fin N;  hi : i ∉ s
      --> ih : ∃ G ∈ W s, (ip (F - G)) (F - G) ≤ ∑ i ∈ s, ((ip F) F - ∑ a, (ip ((P i a) F)) F)
      --> ⊢ ∃ G ∈ W (insert i s), (ip (F - G)) (F - G) ≤ ∑ i ∈ insert i s, ((ip F) F - ∑ a, (ip ((P i a) F)) F)
      obtain ⟨G, m, h⟩ := ih
      --> G : ↥(NF (Cf N));  m : G ∈ W s
      --> h : (ip (F - G)) (F - G) ≤ ∑ i ∈ s, ((ip F) F - ∑ a, (ip ((P i a) F)) F)
      refine ⟨∑ a, P i a G, sum_mem fun a _ => (Submodule.span_le (p := (W _).comap (P i a))).2 ?_ m, ?_⟩
      --> a : Fin 14;  x✝ : a ∈ univ
      --> ⊢ {F | ∃ t G, (∀ (x x' : Cf N), (∀ i ∉ s, x i = x' i) → G x = G x') ∧ ∀ (x : Cf N), ↑F x = (∏ i ∈ s, φ (t i) (x i)) * G x} ⊆ ↑(Submodule.comap (P i a) (W (insert i s)))
      · rintro H ⟨t, G, g, e⟩
        --> m : G✝ ∈ W s;  h : (ip (F - G✝)) (F - G✝) ≤ ∑ i ∈ s, ((ip F) F - ∑ a, (ip ((P i a) F)) F)
        --> H : ↥(NF (Cf N));  t : Tup N;  G : Cf N → ℝ;  g : ∀ (x x' : Cf N), (∀ i ∉ s, x i = x' i) → G x = G x'
        --> e : ∀ (x : Cf N), ↑H x = (∏ i ∈ s, φ (t i) (x i)) * G x
        --> ⊢ H ∈ ↑(Submodule.comap (P i a) (W (insert i s)))
        refine Submodule.subset_span ⟨update t i a, fun x => mg i a G x / ν a, fun x x' h => ?_, fun x => ?_⟩
        --> x x' : Cf N;  h : ∀ i_1 ∉ insert i s, x i_1 = x' i_1
        --> ⊢ (fun x => mg i a G x / ν a) x = (fun x => mg i a G x / ν a) x'
        · simp only [mg]; congr 2; ext y; congr 1
          --> y : Space  ⊢ G (update x i y) = G (update x' i y)
          exact g _ _ fun j hj => by by_cases e : j = i <;> simp [e, h, hj]
        --> x : Cf N
        --> ⊢ ↑((P i a) H) x = (∏ i_1 ∈ insert i s, φ (update t i a i_1) (x i_1)) * (fun x => mg i a G x / ν a) x
        · have (y : Space) : ∏ k ∈ s, φ (t k) (update x i y k) = ∏ k ∈ s, φ (t k) (x k) :=
            prod_congr rfl fun k h => by rw [update_of_ne (ne_of_mem_of_not_mem h hi)]
          rw [prod_upd (fun k b => φ b (x k)) t (mem_insert_self i s), erase_insert hi]
          --> ⊢ ↑((P i a) H) x = (φ a (x i) * ∏ k ∈ s, φ (t k) (x k)) * (fun x => mg i a G x / ν a) x
          simp only [P_val, mg, e, this, mul_left_comm (φ a _) (∏ _ ∈ _, _), integral_const_mul]; /-> ⊢ φ a (x i) * (((∏ k ∈ s, φ (t k) (x k)) * ∫ (a_1 : Space), φ a a_1 * G (update x i a_1)) / ν a) = … * ((∫ (y : Space), φ a y * G (update x i y)) / ν a) -/ ring
      --> ⊢ (ip (F - ∑ a, (P i a) G)) (F - ∑ a, (P i a) G) ≤ ∑ i ∈ insert i s, ((ip F) F - ∑ a, (ip ((P i a) F)) F)
      · have o (F G) := proj_sum univ (P i) (P_symm i) F G fun a _ b _ => PP i a b G
        --> o : ∀ (F G : ↥(NF (Cf N))), (ip (F - ∑ i_1, (P i i_1) F)) (∑ i_1, (P i i_1) G) = 0
        have py {A B : NF (Cf N)} (h : ip A B = 0) : ip (A + B) (A + B) = ip A A + ip B B := by
          simp [ip_comm B A, h]
        have a := py (o F (F - G))
        --> a : (ip (F - ∑ i_1, (P i i_1) F + ∑ i_1, (P i i_1) (F - G))) (F - ∑ i_1, (P i i_1) F + ∑ i_1, (P i i_1) (F - G)) = (ip (F - ∑ i_1, (P i i_1) F)) (F - ∑ i_1, (P i i_1) F) + (ip (∑ i_1, (P i i_1) (F - G))) (∑ i_1, (P i i_1) (F - G))
        have b := py (o (F - G) (F - G))
        --> b : (ip (F - G - ∑ i_1, (P i i_1) (F - G) + ∑ i_1, (P i i_1) (F - G))) (F - G - ∑ i_1, (P i i_1) (F - G) + ∑ i_1, (P i i_1) (F - G)) = (ip (F - G - ∑ i_1, (P i i_1) (F - G))) (F - G - ∑ i_1, (P i i_1) (F - G)) + (ip (∑ i_1, (P i i_1) (F - G))) (∑ i_1, (P i i_1) (F - G))
        rw [sub_add_cancel] at b
        --> b : (ip (F - G)) (F - G) = …
        rw [show F - ∑ a, P i a F + ∑ a, P i a (F - G) = F - ∑ a, P i a G by simp,
          map_sub (ip (F - ∑ a, P i a F)), o] at a
        --> a : (ip (F - ∑ a, (P i a) G)) (F - ∑ a, (P i a) G) = (ip (F - ∑ a, (P i a) F)) F - 0 + …
        have c : ip (F - ∑ a, P i a F) F = ip F F - ∑ a, ip (P i a F) F := by simp
        rw [sum_insert hi]
        --> ⊢ … ≤ (ip F) F - ∑ a, (ip ((P i a) F)) F + ∑ x ∈ s, ((ip F) F - ∑ a, (ip ((P x a) F)) F)
        linarith [ip_nonneg (F - G - ∑ a, P i a (F - G))]
  obtain ⟨G, m, h⟩ := key univ
  --> G : ↥(NF (Cf N));  m : G ∈ W univ
  --> h : (ip (F - G)) (F - G) ≤ ∑ i, ((ip F) F - ∑ a, (ip ((P i a) F)) F)
  obtain ⟨c, rfl⟩ : ∃ c, Ψ c = G := by
    refine (Submodule.mem_span_range_iff_exists_fun ℝ).1 (Submodule.span_le.2 ?_ m)
    --> ⊢ {F | ∃ t G, (∀ (x x' : Cf N), (∀ i ∉ univ, x i = x' i) → G x = G x') ∧ ∀ (x : Cf N), ↑F x = (∏ i, φ (t i) (x i)) * G x} ⊆ ↑(Submodule.span ℝ (Set.range Φ))
    rintro H ⟨t, G, g, e⟩
    --> m : G✝ ∈ W univ;  h : (ip (F - G✝)) (F - G✝) ≤ ∑ i, ((ip F) F - ∑ a, (ip ((P i a) F)) F)
    --> H : ↥(NF (Cf N));  t : Tup N;  G : Cf N → ℝ
    --> g : ∀ (x x' : Cf N), (∀ i ∉ univ, x i = x' i) → G x = G x'
    --> e : ∀ (x : Cf N), ↑H x = (∏ i, φ (t i) (x i)) * G x  ⊢ H ∈ ↑(Submodule.span ℝ (Set.range Φ))
    rw [show H = G 0 • Φ t by ext x; /-> x : Cf N  ⊢ ↑H x = ↑(G 0 • Φ t) x -/ simp [e, Φ, g x 0, mul_comm]]
    --> ⊢ G 0 • Φ t ∈ ↑(Submodule.span ℝ (Set.range Φ))
    exact Submodule.smul_mem _ _ (Submodule.subset_span ⟨t, rfl⟩)
  refine le_trans ?_ h
  --> ⊢ (ip F) F - ∑ t, ms (fun x => True) F t ≤ (ip (F - Ψ c)) (F - Ψ c)
  rw [dist_Ψ]; gcongr with t
  --> t : Tup N;  a✝ : t ∈ univ  ⊢ 2 * (c t * (ip (Φ t)) F) - c t * (c t * νt t) ≤ ms (fun x => True) F t
  have p := νt_pos t
  --> p : 0 < νt t
  rw [← div_mul_cancel₀ (ip (Φ t) F) p.ne', ms, co, if_pos trivial]
  --> ⊢ 2 * (c t * ((ip (Φ t)) F / νt t * νt t)) - c t * (c t * νt t) ≤ (ip (Φ t)) F / νt t * ((ip (Φ t)) F / νt t * νt t)
  nlinarith [mul_nonneg p.le (sq_nonneg (c t - ip (Φ t) F / νt t))]

lemma hole [Orth] {up} {F : NF (Cf N)} (h : Anti up F.1) (a) (σ : Bool) :
    ∑ t, ms (fun t => ¬∃ i : Fin N, decide (i.val < up) = σ ∧ t i = a) F t ≤
      ip F F - ∑ i with decide (i.val < up) = σ, ip (P i a F) F := by
  set s : Finset (Fin N) := {i | decide (i.val < up) = σ} with hs
  --> ⊢ ∑ t, ms (fun t => ¬∃ i, decide (↑i < up) = σ ∧ t i = a) F t ≤ (ip F) F - ∑ i ∈ s, (ip ((P i a) F)) F
  set p := fun t : Tup N => ¬∃ i : Fin N, decide (i.val < up) = σ ∧ t i = a
  --> ⊢ ∑ t, ms p F t ≤ (ip F) F - ∑ i ∈ s, (ip ((P i a) F)) F
  have o := proj_sum s (P · a) (P_symm · a) F F fun i hi j hj => by
    --> i : Fin N;  hi : i ∈ s;  j : Fin N;  hj : j ∈ s
    --> ⊢ (P i a) ((P j a) F) = if i = j then (P j a) F else 0
    split_ifs with e
    --> e : i = j  ⊢ (P i a) ((P j a) F) = (P j a) F
    · simp [e, PP]
    --> e : ¬i = j  ⊢ (P i a) ((P j a) F) = 0
    · exact pauli e a (h i j e (by simp only [hs, mem_filter] at hi hj; /-> hi : i ∈ univ ∧ decide (↑i < up) = σ;  hj : j ∈ univ ∧ decide (↑j < up) = σ  ⊢ ↑i < up ↔ ↑j < up -/ simpa using hi.2.trans hj.2.symm))
  --> o : (ip (F - ∑ i ∈ s, (P i a) F)) (∑ i ∈ s, (P i a) F) = 0
  have e : co p (F - ∑ i ∈ s, P i a F) = co p F := by
    ext t; unfold co; split_ifs with k
    --> t : Tup N;  k : p t  ⊢ (ip (Φ t)) (F - ∑ i ∈ s, (P i a) F) / νt t = (ip (Φ t)) F / νt t
    · rw [map_sub, map_sum, sum_eq_zero, sub_zero]
      --> ⊢ ∀ x ∈ s, (ip (Φ t)) ((P x a) F) = 0
      intro i hi
      --> i : Fin N;  hi : i ∈ s  ⊢ (ip (Φ t)) ((P i a) F) = 0
      rw [← P_symm, PΦ, if_neg fun e => k ⟨i, (mem_filter.1 hi).2, e.symm⟩]; /-> ⊢ (ip 0) F = 0 -/ simp
    --> t : Tup N;  k : ¬p t  ⊢ 0 = 0
    · rfl
  have := (ip_nonneg _).trans_eq (dist_co (F - ∑ i ∈ s, P i a F) p)
  --> this : 0 ≤ (ip (F - ∑ i ∈ s, (P i a) F)) (F - ∑ i ∈ s, (P i a) F) - ∑ t, ms p (F - ∑ i ∈ s, (P i a) F) t
  rw [map_sub (ip _), o] at this
  --> this : 0 ≤ (ip (F - ∑ i ∈ s, (P i a) F)) F - 0 - ∑ t, ms p (F - ∑ i ∈ s, (P i a) F) t
  simpa [ms, e] using this

def pdv (ψ : Cf N → ℝ) (i : Fin N) (k : Fin 3) (x : Cf N) : ℝ := fderiv ℝ ψ x (Pi.single i (ev k))

lemma pdv_line {ψ : Cf N → ℝ} (h : ContDiff ℝ (⊤ : ℕ∞) ψ) (i k x y) :
    HasDerivAt (fun t : ℝ => ψ (update x i (y + t • ev k))) (pdv ψ i k (update x i y)) 0 := by
  have (t : ℝ) : update x i (y + t • ev k) = update x i y + t • (Pi.single i (ev k) : Cf N) := by
    funext j; /-> j : Fin N  ⊢ update x i (y + t • ev k) j = (update x i y + t • Pi.single i (ev k)) j -/ by_cases e : j = i <;> simp [e]
  simp only [this]
  --> ⊢ HasDerivAt (fun t => ψ (update x i y + t • Pi.single i (ev k))) (pdv ψ i k (update x i y)) 0
  exact (h.differentiable (by simp) _).hasFDerivAt.hasLineDerivAt _

lemma gapN [Orth] {up} {F : NF (Cf N)} (h : ContDiff ℝ (⊤ : ℕ∞) F.1) (k : HasCompactSupport F.1) (an : Anti up F.1) (l) :
    ip F F - ∑ t, ms (Good up) F t ≤
      2 * (en 6 l F.1 - l * ∫ x, Vee x * F.1 x ^ 2) + (104 + 4 * N) * ip F F := by
  have c1 (i k) : Continuous (pdv F.1 i k) := (h.continuous_fderiv (by simp)).clm_apply continuous_const
  have c2 (i j) : HasCompactSupport (pdv F.1 i j) := k.fderiv_apply ℝ _
  have s := (Sing.of_cont h.continuous k).sq (nf F)
  --> s : Sing fun x => ↑F x ^ 2
  let q (i x) := ∑ k, pdv F.1 i k x ^ 2 + 9 / 4 * F.1 x ^ 2 - 12 * (F.1 x ^ 2 / ‖x i‖)
  have I (i) : Integrable (q i) := ((Nice.sum _ fun k => (Nice.of_cont (c1 i k) (c2 i k)).sq).add
    ((nf F).sq.const_mul _)).int.sub ((s.ne i).const_mul _)
  have h1 (i) : 0 ≤ (∫ x, q i x) + ∑ a, κ a * ip (P i a F) F := by
    have n (a) := ((nf (P i a F)).mul (nf F)).const_mul (κ a)
    --> n : ∀ (a : Fin 14), Nice fun x => κ a * (↑((P i a) F) x * ↑F x)
    simp only [ip_def, ← integral_const_mul, fun a => slice_eq i (n a).int, slice_eq i (I i)]
    --> ⊢ 0 ≤ (∫ (x : Cf N) (a : Space), w0 (x i) * q i (update x i a)) + ∑ x, ∫ (x_1 : Cf N) (a : Space), w0 (x_1 i) * (κ x * (↑((P i x) F) (update x_1 i a) * ↑F (update x_1 i a)))
    simp only [integral_const_mul (w0 _)]
    --> ⊢ 0 ≤ (∫ (x : Cf N), w0 (x i) * ∫ (a : Space), q i (update x i a)) + ∑ x, ∫ (x_1 : Cf N), w0 (x_1 i) * ∫ (a : Space), κ x * …
    have J {G : Cf N → ℝ} (h : Integrable G) := (slice i h w0_nice.int).1
    --> J : ∀ {G : Cf N → ℝ}, Integrable G volume → Integrable (fun x => w0 (x i) * ∫ (y : Space), G (update x i y)) volume
    rw [← integral_finsetSum _ fun a _ => J (n a).int, ← integral_add (J (I i)) (integrable_finsetSum _ fun a _ => J (n a).int)]
    --> ⊢ 0 ≤ ∫ (a : Cf N), (w0 (a i) * ∫ (y : Space), q i (update a i y)) + ∑ i_1, w0 (a i) * ∫ (y : Space), κ i_1 * (↑((P i i_1) F) (update a i y) * ↑F (update a i y))
    refine integral_nonneg fun x => ?_
    --> x : Cf N
    --> ⊢ 0 x ≤ (w0 (x i) * ∫ (y : Space), q i (update x i y)) + ∑ i_1, w0 (x i) * ∫ (y : Space), κ i_1 * (↑((P i i_1) F) (update x i y) * ↑F (update x i y))
    simp only [← mul_sum, ← mul_add]
    --> ⊢ 0 x ≤ w0 (x i) * ((∫ (y : Space), q i (update x i y)) + ∑ i_1, …)
    have sl {G : Cf N → ℝ} (h : Continuous G) (k : HasCompactSupport G) : Nice fun y => G (update x i y) :=
      .of_cont (by fun_prop) (k.comp_isClosedEmbedding (isClosedEmbedding_update x i))
    refine mul_nonneg (χ.nonneg_normed _) ((gap (sl h.continuous k) (fun k => sl (c1 i k) (c2 i k))
      fun k y _ => pdv_line h i k x y).trans_eq ?_)
    --> ⊢ (∫ (x_1 : Space), ∑ k, pdv (↑F) i k (update x i x_1) ^ 2 + 9 / 4 * ↑F (update x i x_1) ^ 2 - 12 * (↑F (update x i x_1) ^ 2 / ‖x_1‖)) + ∑ a, κ a * ((∫ (x_1 : Space), φ a x_1 * ↑F (update x i x_1)) ^ 2 / ν a) = (∫ (y : Space), q i (update x i y)) + …
    simp only [q, update_self, P_val, mg_upd, integral_const_mul, mul_right_comm (φ _ _) (_ / _), integral_mul_const]
    --> ⊢ … = (∫ (y : Space), ∑ k, pdv (↑F) i k (update x i y) ^ 2 + 9 / 4 * ↑F (update x i y) ^ 2 - 12 * (↑F (update x i y) ^ 2 / ‖y‖)) + ∑ x_1, κ x_1 * ((∫ (a : Space), φ x_1 a * ↑F (update x i a)) * (mg i x_1 (↑F) x / ν x_1))
    simp only [mg, pow_two, mul_div_assoc]
  have h2 : en 6 l F.1 = (∑ i, ∫ x, q i x) / 2 - 9 / 8 * N * ip F F + l * ∫ x, Vee x * F.1 x ^ 2 := by
    have a := (integrable_finsetSum univ fun i _ => I i).div_const 2
    --> a : Integrable (fun x => (∑ i, q i x) / 2) volume
    have b := (((nf F).mul (nf F)).const_mul (9 / 8 * N)).int
    --> b : Integrable (fun x => 9 / 8 * ↑N * (↑F x * ↑F x)) volume
    rw [ip_def, ← integral_finsetSum _ fun i _ => I i, ← integral_div, ← integral_const_mul, ← integral_const_mul,
      ← integral_sub a b, ← integral_add (a.sub' b) (s.vee.const_mul l), en]
    --> ⊢ ∫ (x : Fin N → Space), kinetic (↑F) x + (l * Vee x - 6 * Vne x) * ↑F x ^ 2 = ∫ (a : Cf N), (∑ i, q i a) / 2 - 9 / 8 * ↑N * (↑F a * ↑F a) + l * (Vee a * ↑F a ^ 2)
    congr 1; ext x
    --> x : Fin N → Space  ⊢ … = (∑ i, q i x) / 2 - 9 / 8 * ↑N * (↑F x * ↑F x) + l * (Vee x * ↑F x ^ 2)
    simp only [q, kinetic, Vne, sum_sub_distrib, sum_add_distrib, ← sum_div, ← mul_sum, pdv, ev,
      div_eq_mul_one_div (F.1 x ^ 2), sum_const, card_univ, Fintype.card_fin, nsmul_eq_mul]
    --> ⊢ (∑ i, ∑ i_1, (fderiv ℝ (↑F) x) (Pi.single i (EuclideanSpace.single i_1 1)) ^ 2) / 2 + (l * Vee x - 6 * ∑ i, 1 / ‖x i‖) * ↑F x ^ 2 = (∑ x_1, ∑ k, (fderiv ℝ (↑F) x) (Pi.single x_1 (EuclideanSpace.single k 1)) ^ 2 + 9 / 4 * (↑N * ↑F x ^ 2) - 12 * (↑F x ^ 2 * ∑ i, 1 / ‖x i‖)) / 2 - 9 / 8 * ↑N * (↑F x * ↑F x) + l * (Vee x * ↑F x ^ 2)
    ring
  let m (a σ) := ms (fun t => ¬∃ i : Fin N, decide (i.val < up) = σ ∧ t i = a) F
  have m0 (p t) : 0 ≤ ms p F t := by rw [ms, ← mul_assoc]; /-> ⊢ 0 ≤ co p F t * co p F t * νt t -/ exact mul_nonneg (mul_self_nonneg _) (νt_pos t).le
  have k0 (a) : 0 ≤ κ a - 7 / 4 ∧ (a.val < 5 → 1 ≤ κ a - 7 / 4) := by
    unfold κ Numerics.al; split_ifs <;> norm_num; /-> h✝¹ : ¬↑a = 0;  h✝ : ¬↑a < 5  ⊢ 5 ≤ ↑a -/ omega
  have h3 : ∑ t, ms (fun _ => True) F t ≤ ∑ t, (ms (Good up) F t + ∑ a, (κ a - 7 / 4) * ∑ σ, m a σ t) := by
    gcongr with t
    --> t : Tup N;  a✝ : t ∈ univ
    --> ⊢ ms (fun x => True) F t ≤ ms (Good up) F t + ∑ a, (κ a - 7 / 4) * ∑ σ, m a σ t
    have p (a) (_ : a ∈ univ) : 0 ≤ (κ a - 7 / 4) * ∑ σ, m a σ t := mul_nonneg (k0 a).1 (sum_nonneg fun _ _ => m0 _ _)
    have e {p} (h : p t) : ms (fun _ => True) F t = ms p F t := by simp only [ms, co, h, if_true]
    --> e : ∀ {p : Tup N → Prop}, p t → ms (fun x => True) F t = ms p F t
    by_cases g : Good up t
    --> g : Good up t
    · exact le_add_of_le_of_nonneg (e g).le (sum_nonneg p)
    --> g : ¬Good up t
    simp only [Good, not_forall] at g
    --> g : ∃ x, ∃ (_ : ↑x < 5), ∃ x_1, ¬∃ i, decide (↑i < up) = x_1 ∧ t i = x
    obtain ⟨a, ha, σ, g⟩ := g
    --> a : Fin 14;  ha : ↑a < 5;  σ : Bool;  g : ¬∃ i, decide (↑i < up) = σ ∧ t i = a
    refine le_add_of_nonneg_of_le (m0 _ _) (le_trans ?_ (single_le_sum p (mem_univ a)))
    --> ⊢ ms (fun x => True) F t ≤ (κ a - 7 / 4) * ∑ σ, m a σ t
    refine le_trans ?_ (le_mul_of_one_le_left (sum_nonneg fun _ _ => m0 _ _) ((k0 a).2 ha))
    --> ⊢ ms (fun x => True) F t ≤ ∑ σ, m a σ t
    exact le_trans (e (by exact g)).le (single_le_sum (f := (m a · t)) (fun _ _ => m0 _ _) (mem_univ σ))
  --> h3 : ∑ t, ms (fun x => True) F t ≤ ∑ t, (ms (Good up) F t + ∑ a, (κ a - 7 / 4) * ∑ σ, m a σ t)
  have h4 : ∑ t, ∑ a, (κ a - 7 / 4) * ∑ σ, m a σ t ≤ ∑ a, (κ a - 7 / 4) * (2 * ip F F - ∑ i, ip (P i a F) F) := by
    rw [sum_comm]; refine sum_le_sum fun a _ => ?_
    --> a : Fin 14;  x✝ : a ∈ univ
    --> ⊢ ∑ x, (κ a - 7 / 4) * ∑ σ, m a σ x ≤ (κ a - 7 / 4) * (2 * (ip F) F - ∑ i, (ip ((P i a) F)) F)
    rw [← mul_sum, sum_comm]
    --> ⊢ (κ a - 7 / 4) * ∑ y, ∑ x, m a y x ≤ (κ a - 7 / 4) * (2 * (ip F) F - ∑ i, (ip ((P i a) F)) F)
    refine mul_le_mul_of_nonneg_left ((sum_le_sum fun σ _ => hole an a σ).trans_eq ?_) (k0 a).1
    --> ⊢ ∑ i, ((ip F) F - ∑ i with decide (↑i < up) = i, (ip ((P i a) F)) F) = 2 * (ip F) F - ∑ i, (ip ((P i a) F)) F
    rw [sum_sub_distrib, sum_fiberwise]; /-> ⊢ ∑ x, (ip F) F - ∑ i, (ip ((P i a) F)) F = 2 * (ip F) F - ∑ i, (ip ((P i a) F)) F -/ simp
  have h5 := dist_span F
  --> h5 : (ip F) F - ∑ t, ms (fun x => True) F t ≤ ∑ i, ((ip F) F - ∑ a, (ip ((P i a) F)) F)
  have h6 := (ip_nonneg _).trans_eq (dist_co F fun _ => True)
  --> h6 : 0 ≤ (ip F) F - ∑ t, ms (fun x => True) F t
  have h7 := sum_nonneg fun i (_ : i ∈ univ) => h1 i
  --> h7 : 0 ≤ ∑ i, ((∫ (x : Cf N), q i x) + ∑ a, κ a * (ip ((P i a) F)) F)
  have h8 : ∑ a, (κ a - 7 / 4) = 52 := by
    unfold κ; rw [← sum_range fun a => (Numerics.al a : ℝ) ^ 2 - 9 / 4 - 7 / 4]
    --> ⊢ ∑ i ∈ range 14, (↑(Numerics.al i) ^ 2 - 9 / 4 - 7 / 4) = 52
    norm_num [sum_range_succ, Numerics.al]
  rw [sum_add_distrib] at h3 h7
  --> h3 : ∑ t, ms (fun x => True) F t ≤ ∑ x, ms (Good up) F x + ∑ x, ∑ a, (κ a - 7 / 4) * ∑ σ, m a σ x
  --> h7 : 0 ≤ (∑ x, ∫ (x_1 : Cf N), q x x_1) + ∑ x, ∑ a, κ a * (ip ((P x a) F)) F
  rw [sum_sub_distrib] at h5
  --> h5 : (ip F) F - ∑ t, ms (fun x => True) F t ≤ ∑ x, (ip F) F - ∑ x, ∑ a, (ip ((P x a) F)) F
  rw [sum_comm] at h5 h7
  --> h5 : (ip F) F - ∑ t, ms (fun x => True) F t ≤ ∑ x, (ip F) F - ∑ y, ∑ x, (ip ((P x y) F)) F
  --> h7 : 0 ≤ (∑ x, ∫ (x_1 : Cf N), q x x_1) + ∑ y, ∑ x, κ y * (ip ((P x y) F)) F
  conv_rhs at h4 => simp only [mul_sub]; rw [sum_sub_distrib, ← sum_mul, h8]; simp only [sub_mul, sum_sub_distrib, ← mul_sum]
  --> h4 : … ≤ 52 * (2 * (ip F) F) - (∑ x, κ x * ∑ i, (ip ((P i x) F)) F - 7 / 4 * ∑ i, ∑ i_1, (ip ((P i_1 i) F)) F)
  simp only [← mul_sum, sum_const, card_univ, Fintype.card_fin, nsmul_eq_mul] at h5 h7
  --> h5 : (ip F) F - ∑ t, ms (fun x => True) F t ≤ ↑N * (ip F) F - ∑ y, ∑ x, (ip ((P x y) F)) F
  --> h7 : 0 ≤ (∑ x, ∫ (x_1 : Cf N), q x x_1) + ∑ x, κ x * ∑ i, (ip ((P i x) F)) F
  linarith

theorem lower [Orth] {up} {e b : ℝ} (hb : b < e)
    (h : ∀ c : Tup N → ℝ, Adm up c → e * ∫ x, Psi φ c x ^ 2 ≤ ∫ x, Vee x * Psi φ c x ^ 2) :
    ∀ᶠ l in 𝓝 0, 0 ≤ l → Bound N up 6 l (-(52 + 2 * N) + l * b) := by
  obtain ⟨K, hK⟩ : ∃ K, ∀ c : Tup N → ℝ, ∫ x, (Vee x * Psi φ c x) ^ 2 ≤ (∫ x, Psi φ c x ^ 2) * K := by
    refine ⟨∫ x, ∑ t : Tup N, (Vee x * (Φ t).1 x) ^ 2 / νt t, fun c => ?_⟩
    --> c : Tup N → ℝ  ⊢ … ≤ (∫ (x : Cf N), Psi φ c x ^ 2) * ∫ (x : Cf N), ∑ t, (Vee x * ↑(Φ t) x) ^ 2 / νt t
    rw [norm_Psi, ← integral_const_mul]
    --> ⊢ … ≤ ∫ (a : Cf N), (∑ t, c t * (c t * νt t)) * ∑ t, (Vee a * ↑(Φ t) a) ^ 2 / νt t
    have I (t : Tup N) : Integrable fun x => (Vee x * (Φ t).1 x) ^ 2 / νt t :=
      (Sing.vee2 (F := (Φ t).1) (Sing.prod (f := fun i => φ (t i)) fun i => φ_nice (t i)) (nf (Φ t))).div_const _
    refine integral_mono ((Psi_sing φ_nice c).vee2 (Psi_nice φ_nice c))
      ((integrable_finsetSum univ fun t _ => I t).const_mul _) fun x => ?_
    --> x : Cf N  ⊢ (Vee x * Psi φ c x) ^ 2 ≤ (∑ t, c t * (c t * νt t)) * ∑ t, (Vee x * ↑(Φ t) x) ^ 2 / νt t
    beta_reduce; rw [Psi, mul_sum]
    --> ⊢ (∑ i, Vee x * (c i * ∏ i_1, φ (i i_1) (x i_1))) ^ 2 ≤ …
    refine sum_sq_le_sum_mul_sum_of_sq_le_mul _ (fun t _ => ?_) (fun t _ => ?_) fun t _ => ?_ <;> have := νt_pos t
    --> t : Tup N;  x✝ : t ∈ univ;  this : 0 < νt t  ⊢ 0 ≤ c t * (c t * νt t)
    · rw [← mul_assoc, ← pow_two]; /-> ⊢ 0 ≤ c t ^ 2 * νt t -/ positivity
    --> t : Tup N;  x✝ : t ∈ univ;  this : 0 < νt t  ⊢ 0 ≤ (Vee x * ↑(Φ t) x) ^ 2 / νt t
    · positivity
    --> t : Tup N;  x✝ : t ∈ univ;  this : 0 < νt t
    --> ⊢ (Vee x * (c t * ∏ i, φ (t i) (x i))) ^ 2 ≤ c t * (c t * νt t) * ((Vee x * ↑(Φ t) x) ^ 2 / νt t)
    · apply le_of_eq; simp only [Φ]; /-> ⊢ (Vee x * (c t * ∏ i, φ (t i) (x i))) ^ 2 = c t * (c t * νt t) * ((Vee x * ∏ i, φ (t i) (x i)) ^ 2 / νt t) -/ field_simp
  have ev (a : ℝ) {c : ℝ} (h : 0 < c) : ∀ᶠ l in 𝓝 0, l * a < c :=
    (Continuous.continuousAt (by fun_prop)).eventually_lt continuousAt_const (by simpa)
  filter_upwards [ev (4 * b) one_pos, ev (4 * K) (sub_pos.2 hb)] with l l1 l2 l0 ψ sm cs an
  --> l : ℝ;  l1 : l * (4 * b) < 1;  l2 : l * (4 * K) < e - b;  l0 : 0 ≤ l;  ψ : Cf N → ℝ
  --> sm : ContDiff ℝ (↑⊤) ψ;  cs : HasCompactSupport ψ;  an : Anti up ψ
  --> ⊢ (-(52 + 2 * ↑N) + l * b) * ∫ (x : Cf N), ψ x ^ 2 ≤ en 6 l ψ
  obtain ⟨F, rfl⟩ : ∃ F : NF (Cf N), F.1 = ψ := ⟨⟨ψ, Nice.of_cont sm.continuous cs⟩, rfl⟩
  --> ⊢ (-(52 + 2 * ↑N) + l * b) * ∫ (x : Cf N), ↑F x ^ 2 ≤ en 6 l ↑F
  have h1 := gapN sm cs an l
  --> h1 : (ip F) F - ∑ t, ms (Good up) F t ≤ 2 * (en 6 l ↑F - l * ∫ (x : Cf N), Vee x * ↑F x ^ 2) + (104 + 4 * ↑N) * (ip F) F
  have h2 := dist_co F (Good up)
  --> h2 : (ip (F - Ψ (co (Good up) F))) (F - Ψ (co (Good up) F)) = (ip F) F - ∑ t, ms (Good up) F t
  have h3 := h (co (Good up) F) ⟨fun i j n e t => ?_, fun t h => if_neg h⟩
  swap
  --> hb : b < e✝
  --> h : ∀ (c : Tup N → ℝ), Adm up c → e✝ * ∫ (x : Cf N), Psi φ c x ^ 2 ≤ ∫ (x : Cf N), Vee x * Psi φ c x ^ 2
  --> l2 : l * (4 * K) < e✝ - b;  i j : Fin N;  n : i ≠ j;  e : ↑i < up ↔ ↑j < up;  t : Fin N → Fin 14
  --> ⊢ co (Good up) F (t ∘ ⇑(Equiv.swap i j)) = -co (Good up) F t
  · have g (t : Tup N) (g : Good up t) : Good up (t ∘ Equiv.swap i j) := fun a h σ => by
      --> t : Tup N;  g : Good up t;  a : Fin 14;  h : ↑a < 5;  σ : Bool
      --> ⊢ ∃ i_1, decide (↑i_1 < up) = σ ∧ (t ∘ ⇑(Equiv.swap i j)) i_1 = a
      obtain ⟨k, h1, h2⟩ := g a h σ
      --> k : Fin N;  h1 : decide (↑k < up) = σ;  h2 : t k = a
      exact ⟨Equiv.swap i j k, by rw [Equiv.swap_apply_def]; grind, by simpa⟩
    have g' : Good up (t ∘ Equiv.swap i j) ↔ Good up t := ⟨fun h => by simpa [comp_def] using g _ h, g t⟩
    have : ip (Φ (t ∘ Equiv.swap i j)) F = -ip (Φ t) F := by
      rw [ip_def, ip_def, ← perm_int (Equiv.swap i j), ← integral_neg]
      --> ⊢ ∫ (x : Cf N), ↑(Φ (t ∘ ⇑(Equiv.swap i j))) (x ∘ ⇑(Equiv.swap i j)) * ↑F (x ∘ ⇑(Equiv.swap i j)) = ∫ (a : Cf N), -(↑(Φ t) a * ↑F a)
      congr 1; ext x
      --> x : Cf N
      --> ⊢ ↑(Φ (t ∘ ⇑(Equiv.swap i j))) (x ∘ ⇑(Equiv.swap i j)) * ↑F (x ∘ ⇑(Equiv.swap i j)) = -(↑(Φ t) x * ↑F x)
      rw [an i j n e, mul_neg]; congr 2
      --> ⊢ ↑(Φ (t ∘ ⇑(Equiv.swap i j))) (x ∘ ⇑(Equiv.swap i j)) = ↑(Φ t) x
      exact Equiv.prod_comp (Equiv.swap i j) fun k => φ (t k) (x k)
    rw [co, co, this, νt_perm]
    --> ⊢ (if Good up (t ∘ ⇑(Equiv.swap i j)) then -(ip (Φ t)) F / νt t else 0) = -if Good up t then (ip (Φ t)) F / νt t else 0
    by_cases k : Good up t
    --> k : Good up t
    · rw [if_pos k, if_pos (g'.2 k), neg_div]
    --> k : ¬Good up t
    · rw [if_neg k, if_neg (mt g'.1 k), neg_zero]
  --> h3 : e * ∫ (x : Cf N), Psi φ (co (Good up) F) x ^ 2 ≤ ∫ (x : Cf N), Vee x * Psi φ (co (Good up) F) x ^ 2
  simp only [ms, ← norm_Psi] at h1 h2
  --> h1 : (ip F) F - ∫ (x : Cf N), Psi φ (co (Good up) F) x ^ 2 ≤ …
  --> h2 : (ip (F - Ψ (co (Good up) F))) (F - Ψ (co (Good up) F)) = (ip F) F - ∫ (x : Cf N), Psi φ (co (Good up) F) x ^ 2
  generalize co (Good up) F = c at *
  --> c : Tup N → ℝ;  h3 : e * ∫ (x : Cf N), Psi φ c x ^ 2 ≤ ∫ (x : Cf N), Vee x * Psi φ c x ^ 2
  --> h1 : (ip F) F - ∫ (x : Cf N), Psi φ c x ^ 2 ≤ …
  --> h2 : (ip (F - Ψ c)) (F - Ψ c) = (ip F) F - ∫ (x : Cf N), Psi φ c x ^ 2
  have h4 := ip_nonneg (F - Ψ c)
  --> h4 : 0 ≤ (ip (F - Ψ c)) (F - Ψ c)
  have s := Psi_sing φ_nice c
  --> s : Sing (Psi φ c)
  have n := Psi_nice φ_nice c
  --> n : Nice (Psi φ c)
  have h5 : l * ∫ x, Vee x * Psi φ c x ^ 2 ≤ l * (∫ x, Vee x * F.1 x ^ 2) +
      4 * l ^ 2 * (∫ x, (Vee x * Psi φ c x) ^ 2) + 1 / 4 * ip (F - Ψ c) (F - Ψ c) := by
    have i1 := ((Sing.of_cont sm.continuous cs).sq (nf F)).vee.const_mul l
    --> i1 : Integrable (fun x => l * (Vee x * ↑F x ^ 2)) volume
    have i2 := (s.vee2 n).const_mul (4 * l ^ 2)
    --> i2 : Integrable (fun x => 4 * l ^ 2 * (Vee x * Psi φ c x) ^ 2) volume
    have i3 := (((nf (F - Ψ c)).mul (nf (F - Ψ c))).const_mul (1 / 4)).int
    --> i3 : Integrable (fun x => 1 / 4 * (↑(F - Ψ c) x * ↑(F - Ψ c) x)) volume
    simp only [ip_def, ← integral_const_mul]
    --> ⊢ ∫ (a : Cf N), l * (Vee a * Psi φ c a ^ 2) ≤ ((∫ (a : Cf N), l * (Vee a * ↑F a ^ 2)) + ∫ (a : Cf N), 4 * l ^ 2 * (Vee a * Psi φ c a) ^ 2) + ∫ (a : Cf N), 1 / 4 * (↑(F - Ψ c) a * ↑(F - Ψ c) a)
    rw [← integral_add i1 i2, ← integral_add (i1.fun_add i2) i3]
    --> ⊢ … ≤ ∫ (a : Cf N), l * (Vee a * ↑F a ^ 2) + 4 * l ^ 2 * (Vee a * Psi φ c a) ^ 2 + …
    refine integral_mono ((s.sq n).vee.const_mul l) ((i1.fun_add i2).fun_add i3) fun x => ?_
    --> x : Cf N
    --> ⊢ l * (Vee x * Psi φ c x ^ 2) ≤ l * (Vee x * ↑F x ^ 2) + 4 * l ^ 2 * (Vee x * Psi φ c x) ^ 2 + 1 / 4 * (↑(F - Ψ c) x * ↑(F - Ψ c) x)
    have : 0 ≤ Vee x := by unfold Vee; /-> ⊢ 0 ≤ ∑ i, ∑ j < i, 1 / ‖x i - x j‖ -/ positivity
    simp only [Submodule.coe_sub, Pi.sub_apply, Ψ_val]
    --> ⊢ l * (Vee x * Psi φ c x ^ 2) ≤ … + 1 / 4 * ((↑F x - Psi φ c x) * (↑F x - Psi φ c x))
    linarith [mul_nonneg (mul_nonneg l0 this) (sq_nonneg (F.1 x - Psi φ c x)),
      sq_nonneg (2 * l * Vee x * Psi φ c x + (F.1 x - Psi φ c x) / 2)]
  have h6 : 0 ≤ ∫ x, Psi φ c x ^ 2 := by positivity
  rw [show ∫ x, F.1 x ^ 2 = ip F F by simp only [ip_def, pow_two]]
  --> ⊢ (-(52 + 2 * ↑N) + l * b) * (ip F) F ≤ en 6 l ↑F
  rw [h2] at h4 h5
  --> h4 : 0 ≤ (ip F) F - ∫ (x : Cf N), Psi φ c x ^ 2
  --> h5 : … ≤ … + 1 / 4 * ((ip F) F - ∫ (x : Cf N), Psi φ c x ^ 2)
  linarith [mul_le_mul_of_nonneg_left h3 l0, mul_le_mul_of_nonneg_left (hK c) (sq_nonneg l),
    mul_le_mul_of_nonneg_left l1.le h4, mul_le_mul_of_nonneg_left l2.le (mul_nonneg l0 h6)]

end Ion
end

/-! Smooth orbitals of compact support, whose integrals tend to those of the true ones. -/
noncomputable section
namespace Ion
open MeasureTheory Filter Topology Finset Function

def η (R : ℝ) (x : Space) : ℝ := χ (R⁻¹ • x) - χ (R • x)
def dχ (k : Fin 3) (R : ℝ) (x : Space) : ℝ := R * fderiv ℝ χ (R • x) (ev k)
def cut (R : ℝ) (a : Fin 14) (x : Space) : ℝ := η R x * φ a x
def pd1 (f : Space → ℝ) (k : Fin 3) (x : Space) : ℝ := fderiv ℝ f x (ev k)

lemma pd1_line {f : Space → ℝ} (h : ContDiff ℝ (⊤ : ℕ∞) f) (k x) :
    HasDerivAt (fun t : ℝ => f (x + t • ev k)) (pd1 f k x) 0 :=
  (h.differentiable (by simp) _).hasFDerivAt.hasLineDerivAt _
lemma pd1_cont {f : Space → ℝ} (h : ContDiff ℝ (⊤ : ℕ∞) f) (k) : Continuous (pd1 f k) :=
  (h.continuous_fderiv (by simp)).clm_apply continuous_const

lemma cut_smooth (R a) : ContDiff ℝ (⊤ : ℕ∞) (cut R a) := by
  refine contDiff_iff_contDiffAt.2 fun x => ?_
  --> x : Space  ⊢ ContDiffAt ℝ (↑⊤) (cut R a) x
  by_cases h : x = 0
  --> h : x = 0
  · subst h
    --> ⊢ ContDiffAt ℝ (↑⊤) (cut R a) 0
    have (R : ℝ) := ((continuous_const_smul R).tendsto' (0 : Space) 0 (smul_zero R)).eventually χ.eventuallyEq_one
    --> this : ∀ (R : ℝ), ∀ᶠ (x : Space) in 𝓝 0, ↑χ (R • x) = 1 (R • x)
    refine (contDiffAt_const (c := 0)).congr_of_eventuallyEq ?_
    --> ⊢ cut R a =ᶠ[𝓝 0] fun x => 0
    filter_upwards [this R, this R⁻¹] with y h k
    --> y : Space;  h : ↑χ (R • y) = 1 (R • y);  k : ↑χ (R⁻¹ • y) = 1 (R⁻¹ • y)  ⊢ cut R a y = 0
    simp [cut, η, h, k]
  --> h : ¬x = 0
  · refine ((χ.contDiff.comp (contDiff_const_smul _)).sub (χ.contDiff.comp (contDiff_const_smul _))).contDiffAt.mul ?_
    --> ⊢ ContDiffAt ℝ (↑⊤) (φ a) x
    rw [funext (φ_eq a)]
    --> ⊢ ContDiffAt ℝ (↑⊤) (fun x => ∑ t ∈ range (Numerics.nt ↑a), Numerics.cf (↑a) t * mono (pv (↑a) t) (Numerics.pn (↑a) t) (↑(Numerics.al ↑a)) x) x
    have n : ContDiffAt ℝ (⊤ : ℕ∞) (fun x : Space => ‖x‖) x := contDiffAt_norm ℝ h
    have o (k) : ContDiffAt ℝ (⊤ : ℕ∞) (om k) x := ContDiffAt.div (by fun_prop) n (norm_ne_zero_iff.2 h)
    exact ContDiffAt.sum fun t _ => contDiffAt_const.mul (((((o 0).pow _).mul ((o 1).pow _)).mul ((o 2).pow _)).mul
      ((n.pow _).mul (contDiffAt_const.mul n).neg.exp))

lemma cut_supp (R a) : HasCompactSupport (cut R a) := by
  by_cases h : R = 0
  --> h : R = 0
  · rw [show cut R a = 0 by ext; simp [cut, η, h]]; /-> ⊢ HasCompactSupport 0 -/ exact .zero
  --> h : ¬R = 0
  · exact ((χ.hasCompactSupport.comp_smul (inv_ne_zero h)).sub (χ.hasCompactSupport.comp_smul h)).mul_right
lemma cut_nice (R a) : Nice (cut R a) := .of_cont (cut_smooth R a).continuous (cut_supp R a)
lemma dcut_nice (R a k) : Nice (pd1 (cut R a) k) :=
  .of_cont (pd1_cont (cut_smooth R a) k) ((cut_supp R a).fderiv_apply ℝ _)

lemma η_le (R x) : |η R x| ≤ 1 := abs_sub_le_of_nonneg_of_le χ.nonneg χ.le_one χ.nonneg χ.le_one
lemma cut_le (R a x) : ‖cut R a x‖ ≤ ‖φ a x‖ := by
  rw [cut, norm_mul]; /-> ⊢ ‖η R x‖ * ‖φ a x‖ ≤ ‖φ a x‖ -/ exact mul_le_of_le_one_left (norm_nonneg _) (η_le R x)

lemma far {g : Space → ℝ} (h : HasCompactSupport g) {x : Space} (hx : x ≠ 0) : ∀ᶠ R : ℝ in atTop, g (R • x) = 0 := by
  obtain ⟨C, k⟩ := h.isBounded.exists_norm_le
  --> C : ℝ;  k : ∀ x ∈ tsupport g, ‖x‖ ≤ C
  filter_upwards [(tendsto_abs_atTop_atTop.atTop_mul_const (norm_pos_iff.2 hx)).eventually_gt_atTop C] with R l
  --> R : ℝ;  l : C < |R| * ‖x‖
  by_contra n
  --> n : ¬g (R • x) = 0  ⊢ False
  exact l.not_ge (by simpa [norm_smul] using k _ (subset_tsupport _ n))

lemma near {g : Space → ℝ} (h : Continuous g) (x) : Tendsto (fun R : ℝ => g (R⁻¹ • x)) atTop (𝓝 (g 0)) :=
  (h.tendsto 0).comp (by simpa using tendsto_inv_atTop_zero.smul_const (M := ℝ) x)

lemma η_lim {x : Space} (hx : x ≠ 0) : Tendsto (η · x) atTop (𝓝 1) := by
  have := near χ.continuous x
  --> this : Tendsto (fun R => ↑χ (R⁻¹ • x)) atTop (𝓝 (↑χ 0))
  rw [χ.eventuallyEq_one.self_of_nhds] at this
  --> this : Tendsto (fun R => ↑χ (R⁻¹ • x)) atTop (𝓝 (1 0))
  exact this.congr' ((far χ.hasCompactSupport hx).mono fun R h => by simp [η, h])
lemma cut_lim (a) {x : Space} (hx : x ≠ 0) : Tendsto (cut · a x) atTop (𝓝 (φ a x)) := by
  simpa [cut] using (η_lim hx).mul_const (φ a x)

lemma dcut_eq (R a k) {x : Space} (hx : x ≠ 0) :
    pd1 (cut R a) k x = (dχ k R⁻¹ x - dχ k R x) * φ a x + η R x * (gr k (orb a)).1 x := by
  have (R : ℝ) : PD k (fun x => χ (R • x)) (dχ k R) := fun x _ =>
    (((χ.contDiff (n := 1)).differentiable (by simp) _).hasFDerivAt.comp_hasDerivAt 0
      ((line_deriv x (ev k)).fun_const_smul R)).congr_deriv (by simp [dχ])
  exact (pd1_line (cut_smooth R a) k x).unique
    (PD.mul (f := η R) (fun x hx => (this R⁻¹ x hx).fun_sub (this R x hx)) ((orb a).pd k) x hx)

lemma dcut_lim (a k) {x : Space} (hx : x ≠ 0) :
    Tendsto (fun R => pd1 (cut R a) k x) atTop (𝓝 ((gr k (orb a)).1 x)) := by
  have h1 : Tendsto (fun R => dχ k R⁻¹ x) atTop _ := tendsto_inv_atTop_zero.mul (near (pd1_cont χ.contDiff k) x)
  --> h1 : Tendsto (fun R => dχ k R⁻¹ x) atTop (𝓝 (0 * pd1 (↑χ) k 0))
  have h2 : Tendsto (fun R => dχ k R x) atTop (𝓝 0) :=
    tendsto_const_nhds.congr' ((far (χ.hasCompactSupport.fderiv_apply ℝ (ev k)) hx).mono fun R h => by simp [dχ, h])
  simpa [dcut_eq _ _ _ hx] using ((h1.sub h2).mul_const (φ a x)).add ((η_lim hx).mul_const ((gr k (orb a)).1 x))

lemma dcut_le (a k) : ∃ B : Space → ℝ, Integrable B ∧ ∀ R x, x ≠ 0 → pd1 (cut R a) k x ^ 2 ≤ B x := by
  obtain ⟨C, h⟩ := (continuous_norm.mul (pd1_cont χ.contDiff k)).bounded_above_of_compact_support
    (χ.hasCompactSupport.fderiv_apply ℝ (ev k)).mul_left
  --> C : ℝ;  h : ∀ (x : Space), ‖((fun a => ‖a‖) * pd1 (↑χ) k) x‖ ≤ C
  refine ⟨_, ((φ_nice a).sq.div_sq.const_mul (8 * C ^ 2)).fun_add ((nf (gr k (orb a))).sq.int.const_mul 2), fun R x hx => ?_⟩
  --> R : ℝ;  x : Space;  hx : x ≠ 0
  --> ⊢ pd1 (cut R a) k x ^ 2 ≤ 8 * C ^ 2 * (φ a x ^ 2 / ‖x‖ ^ 2) + 2 * ↑((gr k) (orb a)) x ^ 2
  have d (R) : |dχ k R x| ≤ C / ‖x‖ := by
    rw [le_div_iff₀ (norm_pos_iff.2 hx)]
    --> ⊢ |dχ k R x| * ‖x‖ ≤ C
    simpa [dχ, pd1, norm_smul, mul_right_comm] using h (R • x)
  rw [dcut_eq _ _ _ hx]
  --> ⊢ ((dχ k R⁻¹ x - dχ k R x) * φ a x + η R x * ↑((gr k) (orb a)) x) ^ 2 ≤ …
  refine add_sq_le.trans ?_
  --> ⊢ 2 * (((dχ k R⁻¹ x - dχ k R x) * φ a x) ^ 2 + (η R x * ↑((gr k) (orb a)) x) ^ 2) ≤ …
  rw [mul_pow, mul_pow, ← sq_abs (_ - _), ← sq_abs (η R x)]
  --> ⊢ 2 * (|dχ k R⁻¹ x - dχ k R x| ^ 2 * φ a x ^ 2 + |η R x| ^ 2 * ↑((gr k) (orb a)) x ^ 2) ≤ …
  grw [(abs_sub _ _).trans (add_le_add (d R⁻¹) (d R)), η_le]
  --> ⊢ 2 * ((C / ‖x‖ + C / ‖x‖) ^ 2 * φ a x ^ 2 + 1 ^ 2 * ↑((gr k) (orb a)) x ^ 2) ≤ …
  apply le_of_eq; /-> ⊢ 2 * ((C / ‖x‖ + C / ‖x‖) ^ 2 * φ a x ^ 2 + 1 ^ 2 * ↑((gr k) (orb a)) x ^ 2) = 8 * C ^ 2 * (φ a x ^ 2 / ‖x‖ ^ 2) + 2 * ↑((gr k) (orb a)) x ^ 2 -/ ring

lemma lim_S (a b) : Tendsto (fun R => ∫ x, cut R a x * cut R b x) atTop (𝓝 (∫ x, φ a x * φ b x)) := by
  refine tendsto_integral_filter_of_dominated_convergence _ (.of_forall fun R => ((cut_nice R a).mul (cut_nice R b)).int.1)
    (.of_forall fun R => ae_of_all _ fun x => ?_) ((φ_nice a).mul (φ_nice b)).int.norm
    (ae_ne0.mono fun x h => (cut_lim a h).mul (cut_lim b h))
  --> R : ℝ;  x : Space  ⊢ ‖cut R a x * cut R b x‖ ≤ ‖φ a x * φ b x‖
  simp only [norm_mul]; /-> ⊢ ‖cut R a x‖ * ‖cut R b x‖ ≤ ‖φ a x‖ * ‖φ b x‖ -/ grw [cut_le, cut_le]

lemma lim_W (a b) : Tendsto (fun R => ∫ x, cut R a x * cut R b x / ‖x‖) atTop (𝓝 (WW (orb a) (orb b))) := by
  refine tendsto_integral_filter_of_dominated_convergence _ (.of_forall fun R => ((cut_nice R a).mul (cut_nice R b)).div_norm.1)
    (.of_forall fun R => ae_of_all _ fun x => ?_) ((φ_nice a).mul (φ_nice b)).div_norm.norm
    (ae_ne0.mono fun x h => ((cut_lim a h).mul (cut_lim b h)).div_const _)
  --> R : ℝ;  x : Space  ⊢ ‖cut R a x * cut R b x / ‖x‖‖ ≤ ‖φ a x * φ b x / ‖x‖‖
  simp only [norm_mul, norm_div]; /-> ⊢ ‖cut R a x‖ * ‖cut R b x‖ / ‖‖x‖‖ ≤ ‖φ a x‖ * ‖φ b x‖ / ‖‖x‖‖ -/ grw [cut_le, cut_le]

lemma lim_K (a b k) : Tendsto (fun R => ∫ x, pd1 (cut R a) k x * pd1 (cut R b) k x) atTop
    (𝓝 (∫ x, (gr k (orb a)).1 x * (gr k (orb b)).1 x)) := by
  obtain ⟨A, iA, hA⟩ := dcut_le a k
  --> A : Space → ℝ;  iA : Integrable A volume
  --> hA : ∀ (R : ℝ) (x : Space), x ≠ 0 → pd1 (cut R a) k x ^ 2 ≤ A x
  obtain ⟨B, iB, hB⟩ := dcut_le b k
  --> B : Space → ℝ;  iB : Integrable B volume
  --> hB : ∀ (R : ℝ) (x : Space), x ≠ 0 → pd1 (cut R b) k x ^ 2 ≤ B x
  refine tendsto_integral_filter_of_dominated_convergence _ (.of_forall fun R => ((dcut_nice R a k).mul (dcut_nice R b k)).int.1)
    (.of_forall fun R => ae_ne0.mono fun x h => ?_) (iA.fun_add iB)
    (ae_ne0.mono fun x h => (dcut_lim a k h).mul (dcut_lim b k h))
  --> R : ℝ;  x : Space;  h : x ≠ 0  ⊢ ‖pd1 (cut R a) k x * pd1 (cut R b) k x‖ ≤ A x + B x
  have := hA R x h; have := hB R x h
  --> this✝ : pd1 (cut R a) k x ^ 2 ≤ A x;  this : pd1 (cut R b) k x ^ 2 ≤ B x
  generalize pd1 (cut R a) k x = p, pd1 (cut R b) k x = q at *
  --> p q : ℝ;  this✝ : p ^ 2 ≤ A x;  this : q ^ 2 ≤ B x  ⊢ ‖p * q‖ ≤ A x + B x
  exact abs_le.2 ⟨by nlinarith [sq_nonneg (p + q)], by nlinarith [sq_nonneg (p - q)]⟩

lemma lim_G (a b c d) : Tendsto (fun R => coul (fun x => cut R a x * cut R b x) fun x => cut R c x * cut R d x) atTop
    (𝓝 (coul (fun x => φ a x * φ b x) fun x => φ c x * φ d x)) := by
  refine tendsto_integral_filter_of_dominated_convergence _
    (.of_forall fun R => (coul_int ((cut_nice R a).mul (cut_nice R b)) ((cut_nice R c).mul (cut_nice R d))).1)
    (.of_forall fun R => ae_of_all _ fun x => ?_) (coul_int ((φ_nice a).mul (φ_nice b)) ((φ_nice c).mul (φ_nice d))).norm ?_
  --> R : ℝ;  x : Space × Space
  --> ⊢ ‖(fun x => cut R a x * cut R b x) x.1 * ((fun x => cut R c x * cut R d x) x.2 / ‖x.2 - x.1‖)‖ ≤ ‖φ a x.1 * φ b x.1 * (φ c x.2 * φ d x.2 / ‖x.2 - x.1‖)‖
  · simp only [norm_mul, norm_div]; /-> ⊢ ‖cut R a x.1‖ * ‖cut R b x.1‖ * (‖cut R c x.2‖ * ‖cut R d x.2‖ / ‖‖x.2 - x.1‖‖) ≤ ‖φ a x.1‖ * ‖φ b x.1‖ * (‖φ c x.2‖ * ‖φ d x.2‖ / ‖‖x.2 - x.1‖‖) -/ grw [cut_le, cut_le, cut_le, cut_le]
  --> ⊢ ∀ᵐ (a_1 : Space × Space) ∂volume.prod volume, Tendsto (fun n => (fun x => cut n a x * cut n b x) a_1.1 * ((fun x => cut n c x * cut n d x) a_1.2 / ‖a_1.2 - a_1.1‖)) atTop (𝓝 ((fun x => φ a x * φ b x) a_1.1 * ((fun x => φ c x * φ d x) a_1.2 / ‖a_1.2 - a_1.1‖)))
  · filter_upwards [Measure.quasiMeasurePreserving_fst.ae ae_ne0, Measure.quasiMeasurePreserving_snd.ae ae_ne0] with x h k
    --> x : Space × Space;  h : x.1 ≠ 0;  k : x.2 ≠ 0
    --> ⊢ Tendsto (fun n => cut n a x.1 * cut n b x.1 * (cut n c x.2 * cut n d x.2 / ‖x.2 - x.1‖)) atTop (𝓝 (φ a x.1 * φ b x.1 * (φ c x.2 * φ d x.2 / ‖x.2 - x.1‖)))
    exact ((cut_lim a h).mul (cut_lim b h)).mul (((cut_lim c k).mul (cut_lim d k)).div_const _)

/-- The density of the one-electron energy. -/
def hd (R : ℝ) (a b : Fin 14) (x : Space) : ℝ :=
  (∑ k, pd1 (cut R a) k x * pd1 (cut R b) k x) / 2 - 6 * (cut R a x * cut R b x / ‖x‖)

lemma hd_int (R a b) : Integrable (hd R a b) :=
  ((Nice.sum _ fun k => (dcut_nice R a k).mul (dcut_nice R b k)).int.div_const 2).sub
    (((cut_nice R a).mul (cut_nice R b)).div_norm.const_mul 6)

lemma lim_H (a b) : Tendsto (fun R => ∫ x, hd R a b x) atTop (𝓝 (-(Numerics.al b : ℝ) ^ 2 / 2 * ∫ x, φ a x * φ b x)) := by
  convert ((tendsto_finsetSum univ fun k _ => lim_K a b k).div_const 2).sub ((lim_W a b).const_mul 6) using 2 with R
  --> R : ℝ
  --> ⊢ ∫ (x : Space), hd R a b x = (∑ c, ∫ (x : Space), pd1 (cut R a) c x * pd1 (cut R b) c x) / 2 - 6 * ∫ (x : Space), cut R a x * cut R b x / ‖x‖
  · have n (k) := (dcut_nice R a k).mul (dcut_nice R b k)
    --> n : ∀ (k : Fin 3), Nice fun x => pd1 (cut R a) k x * pd1 (cut R b) k x
    unfold hd
    --> ⊢ ∫ (x : Space), (∑ k, pd1 (cut R a) k x * pd1 (cut R b) k x) / 2 - 6 * (cut R a x * cut R b x / ‖x‖) = …
    rw [integral_sub ((Nice.sum _ n).int.div_const 2) (((cut_nice R a).mul (cut_nice R b)).div_norm.const_mul 6),
      integral_div, int_sum _ n, integral_const_mul]
  --> ⊢ -↑(Numerics.al ↑b) ^ 2 / 2 * ∫ (x : Space), φ a x * φ b x = (∑ c, ∫ (x : Space), ↑((gr c) (orb a)) x * ↑((gr c) (orb b)) x) / 2 - 6 * (WW (orb a)) (orb b)
  · rw [← KK_def, orb_eigen, SS_def, φ, φ]; /-> ⊢ -↑(Numerics.al ↑b) ^ 2 / 2 * ∫ (x : Space), ↑(fn (orb a)) x * ↑(fn (orb b)) x = (12 * (WW (orb a)) (orb b) - ↑(Numerics.al ↑b) ^ 2 * ∫ (x : Space), ↑(fn (orb a)) x * ↑(fn (orb b)) x) / 2 - 6 * (WW (orb a)) (orb b) -/ ring

end Ion
end

/-! An unperturbed ground state bounds the energy from above. -/
noncomputable section
namespace Ion
open MeasureTheory Filter Topology Finset Function
variable {N : ℕ}

lemma Psi_S {f : Fin 14 → Space → ℝ} (h : ∀ a, Nice (f a)) (c : Tup N → ℝ) :
    ∫ x, Psi f c x ^ 2 = ∑ t, ∑ u, c t * c u * ∏ k, ∫ y, f (t k) y * f (u k) y := by
  simp only [Psi_sq, ← integral_fintype_prod_volume_eq_prod]
  --> ⊢ ∫ (x : Cf N), ∑ t, ∑ u, c t * c u * ∏ i, f (t i) (x i) * f (u i) (x i) = ∑ x, ∑ x_1, c x * c x_1 * ∫ (x_2 : Fin N → Space), ∏ i, f (x i) (x_2 i) * f (x_1 i) (x_2 i)
  exact dbl_int c fun t u => (Nice.prod fun k => (h (t k)).mul (h (u k))).int

lemma Psi_V {f : Fin 14 → Space → ℝ} (h : ∀ a, Nice (f a)) (c : Tup N → ℝ) :
    ∫ x, Vee x * Psi f c x ^ 2 = ∑ t, ∑ u, c t * c u * ∑ i, ∑ j ∈ Iio i,
      coul (fun y => f (t j) y * f (u j) y) (fun y => f (t i) y * f (u i) y) *
        ∏ k ∈ (univ.erase i).erase j, ∫ y, f (t k) y * f (u k) y := by
  have n (t u : Tup N) (k) := (h (t k)).mul (h (u k))
  --> n : ∀ (t u : Tup N) (k : Fin N), Nice fun x => f (t k) x * f (u k) x
  simp only [← fun t u => two_val (n t u)]
  --> ⊢ ∫ (x : Cf N), Vee x * Psi f c x ^ 2 = ∑ x, ∑ x_1, c x * c x_1 * ∫ (x_2 : Cf N), Vee x_2 * ∏ k, f (x k) (x_2 k) * f (x_1 k) (x_2 k)
  simp only [Psi_sq, mul_sum, mul_left_comm (Vee _)]
  --> ⊢ ∫ (x : Cf N), ∑ x_1, ∑ x_2, c x_1 * c x_2 * (Vee x * ∏ i, f (x_1 i) (x i) * f (x_2 i) (x i)) = …
  exact dbl_int c fun t u => (Sing.prod (n t u)).vee

lemma Psi_smooth (R) (c : Tup N → ℝ) : ContDiff ℝ (⊤ : ℕ∞) (Psi (cut R) c) :=
  ContDiff.sum fun t _ => contDiff_const.mul (contDiff_prod fun i _ => (cut_smooth R _).comp (contDiff_apply ℝ Space i))

lemma Psi_supp (R) (c : Tup N → ℝ) : HasCompactSupport (Psi (cut R) c) := by
  refine .intro (isCompact_univ_pi fun _ => isCompact_iUnion (cut_supp R)) fun x h => sum_eq_zero fun t _ => ?_
  --> x : Cf N;  h : x ∉ Set.univ.pi fun x => ⋃ i, tsupport (cut R i);  t : Tup N;  x✝ : t ∈ univ
  --> ⊢ c t * ∏ i, cut R (t i) (x i) = 0
  simp only [Set.mem_univ_pi, Set.mem_iUnion, not_forall, not_exists] at h
  --> h : ∃ x_1, ∀ (x_2 : Fin 14), x x_1 ∉ tsupport (cut R x_2)
  obtain ⟨i, h⟩ := h
  --> i : Fin N;  h : ∀ (x_1 : Fin 14), x i ∉ tsupport (cut R x_1)
  rw [prod_eq_zero (mem_univ i) (by exact image_eq_zero_of_notMem_tsupport (h (t i))), mul_zero]

lemma Psi_en (R l) (c : Tup N → ℝ) : en 6 l (Psi (cut R) c) =
    (∑ t, ∑ u, c t * c u * ∑ i, (∫ y, hd R (t i) (u i) y) * ∏ k ∈ univ.erase i, ∫ y, cut R (t k) y * cut R (u k) y)
      + l * ∫ x, Vee x * Psi (cut R) c x ^ 2 := by
  have d (x i k) : fderiv ℝ (Psi (cut R) c) x (Pi.single i (EuclideanSpace.single k 1)) =
      ∑ t, c t * (pd1 (cut R (t i)) k (x i) * ∏ j ∈ univ.erase i, cut R (t j) (x j)) := by
    refine HasDerivAt.unique (((Psi_smooth R c).differentiable (by simp) x).hasFDerivAt.hasLineDerivAt _) ?_
    --> ⊢ HasDerivAt (fun t => Psi (cut R) c (x + t • Pi.single i (EuclideanSpace.single k 1))) (∑ t, …) 0
    have (s : ℝ) : x + s • (Pi.single i (EuclideanSpace.single k 1) : Cf N) = update x i (x i + s • ev k) := by
      funext j; /-> j : Fin N  ⊢ (x + s • Pi.single i (EuclideanSpace.single k 1)) j = update x i (x i + s • ev k) j -/ by_cases e : j = i <;> simp [e, ev]
    simp only [this, Psi, fun t : Tup N => prod_upd (fun k => cut R (t k)) x (mem_univ i)]
    --> ⊢ HasDerivAt (fun t => ∑ x_1, c x_1 * (cut R (x_1 i) (x i + t • ev k) * ∏ k ∈ univ.erase i, cut R (x_1 k) (x k))) … 0
    exact HasDerivAt.fun_sum fun t _ => ((pd1_line (cut_smooth R _) k _).mul_const _).const_mul _
  have e (x) : kinetic (Psi (cut R) c) x - 6 * Vne x * Psi (cut R) c x ^ 2 = ∑ t, ∑ u, c t * c u *
      ∑ i, hd R (t i) (u i) (x i) * ∏ k ∈ univ.erase i, cut R (t k) (x k) * cut R (u k) (x k) := by
    simp only [kinetic, Vne, mul_sum, sum_mul, ← sum_sub_distrib]
    --> ⊢ ∑ x_1, (∑ k, (fderiv ℝ (Psi (cut R) c) x) (Pi.single x_1 (EuclideanSpace.single k 1)) ^ 2 / 2 - 6 * (1 / ‖x x_1‖) * Psi (cut R) c x ^ 2) = ∑ x_1, ∑ x_2, ∑ i, c x_1 * c x_2 * (hd R (x_1 i) (x_2 i) (x i) * ∏ k ∈ univ.erase i, cut R (x_1 k) (x k) * cut R (x_2 k) (x k))
    rw [sum_comm_cycle]
    --> ⊢ … = ∑ z, ∑ x_1, ∑ y, c x_1 * c y * (hd R (x_1 z) (y z) (x z) * ∏ k ∈ univ.erase z, cut R (x_1 k) (x k) * cut R (y k) (x k))
    refine sum_congr rfl fun i _ => ?_
    --> i : Fin N;  x✝ : i ∈ univ
    --> ⊢ ∑ k, (fderiv ℝ (Psi (cut R) c) x) (Pi.single i (EuclideanSpace.single k 1)) ^ 2 / 2 - 6 * (1 / ‖x i‖) * Psi (cut R) c x ^ 2 = ∑ x_1, ∑ y, c x_1 * c y * (hd R (x_1 i) (y i) (x i) * ∏ k ∈ univ.erase i, …)
    simp only [d, Psi, Fin.sum_univ_three, pow_two, sum_mul_sum]
    simp only [sum_div, mul_sum, ← sum_add_distrib, ← sum_sub_distrib]
    refine sum_congr rfl fun t _ => sum_congr rfl fun u _ => ?_
    --> t : Tup N;  x✝¹ : t ∈ univ;  u : Tup N;  x✝ : u ∈ univ  ⊢ (long)
    simp only [← mul_prod_erase univ _ (mem_univ i), prod_mul_distrib, hd, Fin.sum_univ_three]; ring
  have I (t u : Tup N) (i) (_ : i ∈ univ) := one_int i (fun k => (cut_nice R (t k)).mul (cut_nice R (u k))) (hd_int R (t i) (u i))
  --> I : ∀ (t u : Tup N), ∀ i ∈ univ, Integrable (fun x => hd R (t i) (u i) (x i) * ∏ k ∈ univ.erase i, cut R (t k) (x k) * cut R (u k) (x k)) volume
  simp only [← one_val, ← fun t u => integral_finsetSum _ (I t u)]
  --> ⊢ en 6 l (Psi (cut R) c) = (∑ x, ∑ x_1, c x * c x_1 * ∫ (a : Cf N), ∑ i, hd R (x i) (x_1 i) (a i) * ∏ k ∈ univ.erase i, cut R (x k) (a k) * cut R (x_1 k) (a k)) + …
  have J (t u) := integrable_finsetSum _ (I t u)
  --> J : ∀ (t u : Tup N), Integrable (fun a => ∑ i, hd R (t i) (u i) (a i) * ∏ k ∈ univ.erase i, cut R (t k) (a k) * cut R (u k) (a k)) volume
  rw [← dbl_int c J, ← integral_const_mul, ← integral_add
    (integrable_finsetSum _ fun t _ => integrable_finsetSum _ fun u _ => (J t u).const_mul _)
    (((Psi_sing (cut_nice R) c).sq (Psi_nice (cut_nice R) c)).vee.const_mul l), en]
  --> ⊢ ∫ (x : Fin N → Space), kinetic (Psi (cut R) c) x + (l * Vee x - 6 * Vne x) * Psi (cut R) c x ^ 2 = ∫ (a : Cf N), ∑ i, ∑ i_1, c i * c i_1 * ∑ i_2, hd R (i i_2) (i_1 i_2) (a i_2) * ∏ k ∈ univ.erase i_2, cut R (i k) (a k) * cut R (i_1 k) (a k) + l * (Vee a * Psi (cut R) c a ^ 2)
  congr 1; ext x; rw [← e]; /-> x : Fin N → Space  ⊢ … = kinetic (Psi (cut R) c) x - 6 * Vne x * Psi (cut R) c x ^ 2 + l * (Vee x * Psi (cut R) c x ^ 2) -/ ring

lemma good_en {up} {u : Tup N} (h : Good up u) : ∑ i, -(Numerics.al (u i) : ℝ) ^ 2 / 2 ≤ -(52 + 2 * N : ℝ) := by
  let k (a : Fin 14) : ℝ := (Numerics.al a : ℝ) ^ 2 - 4
  have k0 (a) : 0 ≤ k a := by simp only [k, Numerics.al]; /-> ⊢ 0 ≤ ↑(if ↑a = 0 then 6 else if ↑a < 5 then 3 else 2) ^ 2 - 4 -/ split_ifs <;> norm_num
  have k1 : ∑ a, k a = 52 := by
    rw [← sum_range fun a => (Numerics.al a : ℝ) ^ 2 - 4]; /-> ⊢ ∑ i ∈ range 14, (↑(Numerics.al i) ^ 2 - 4) = 52 -/ norm_num [sum_range_succ, Numerics.al]
  have this (σ : Bool) (_ : σ ∈ univ) : 52 ≤ ∑ i with decide (i.val < up) = σ, k (u i) := by
    rw [← k1, ← sum_fiberwise' _ u k]
    --> ⊢ ∑ a, k a ≤ ∑ j, ∑ i ∈ {i | decide (↑i < up) = σ} with u i = j, k j
    refine sum_le_sum fun a _ => ?_
    --> a : Fin 14;  x✝ : a ∈ univ  ⊢ k a ≤ ∑ i ∈ {i | decide (↑i < up) = σ} with u i = a, k a
    by_cases l : a.val < 5
    --> l : ↑a < 5
    · obtain ⟨i, h⟩ := h a l σ
      --> i : Fin N;  h : decide (↑i < up) = σ ∧ u i = a
      exact single_le_sum (f := fun _ => k a) (fun _ _ => k0 a) (a := i) (by simpa using h)
    --> l : ¬↑a < 5
    · have : k a = 0 := by simp only [k, Numerics.al]; rw [if_neg (by omega), if_neg l]; /-> ⊢ ↑2 ^ 2 - 4 = 0 -/ norm_num
      simp [this]
  have := sum_le_sum this
  --> this : ∑ i, 52 ≤ ∑ i, ∑ i with decide (↑i < up) = i, k (u i)
  rw [sum_fiberwise] at this
  --> this : ∑ i, 52 ≤ ∑ i, k (u i)
  simp [k] at this
  --> this : 2 * 52 ≤ ∑ x, ↑(Numerics.al ↑(u x)) ^ 2 - ↑N * 4
  simp only [← sum_div, sum_neg_distrib]; /-> ⊢ (-∑ x, ↑(Numerics.al ↑(u x)) ^ 2) / 2 ≤ -(52 + 2 * ↑N) -/ linarith

theorem upper [Orth] {up} {c : Tup N → ℝ} (h : Adm up c) {l b} (l0 : 0 < l)
    (B : Bound N up 6 l (-(52 + 2 * N) + l * b)) : b * ∫ x, Psi φ c x ^ 2 ≤ ∫ x, Vee x * Psi φ c x ^ 2 := by
  have B (R) := B (Psi (cut R) c) (Psi_smooth R c) (Psi_supp R c) fun i j n e x => by
    --> R : ℝ;  i j : Fin N;  n : i ≠ j;  e : ↑i < up ↔ ↑j < up;  x : Fin N → Space
    --> ⊢ Psi (cut R) c (x ∘ ⇑(Equiv.swap i j)) = -Psi (cut R) c x
    rw [Psi, Psi, ← sum_neg_distrib, ← (Equiv.swap i j).bijective.comp_right.sum_comp]
    --> ⊢ ∑ i_1, c (i_1 ∘ ⇑(Equiv.swap i j)) * ∏ i_2, cut R ((i_1 ∘ ⇑(Equiv.swap i j)) i_2) ((x ∘ ⇑(Equiv.swap i j)) i_2) = ∑ x_1, -(c x_1 * ∏ i, cut R (x_1 i) (x i))
    refine sum_congr rfl fun t _ => ?_
    --> t : Fin N → Fin 14;  x✝ : t ∈ univ
    --> ⊢ c (t ∘ ⇑(Equiv.swap i j)) * ∏ i_1, cut R ((t ∘ ⇑(Equiv.swap i j)) i_1) ((x ∘ ⇑(Equiv.swap i j)) i_1) = -(c t * ∏ i, cut R (t i) (x i))
    rw [h.1 i j n e, neg_mul]; congr 2
    --> ⊢ ∏ i_1, cut R ((t ∘ ⇑(Equiv.swap i j)) i_1) ((x ∘ ⇑(Equiv.swap i j)) i_1) = ∏ i, cut R (t i) (x i)
    exact Equiv.prod_comp (Equiv.swap i j) fun k => cut R (t k) (x k)
  --> B : ∀ (R : ℝ), (-(52 + 2 * ↑N) + l * b) * ∫ (x : Cf N), Psi (cut R) c x ^ 2 ≤ en 6 l (Psi (cut R) c)
  have S : Tendsto (fun R => ∫ x, Psi (cut R) c x ^ 2) atTop (𝓝 (∫ x, Psi φ c x ^ 2)) := by
    simp only [Psi_S φ_nice, Psi_S (cut_nice _)]
    --> ⊢ Tendsto (fun R => ∑ t, ∑ u, c t * c u * ∏ k, ∫ (y : Space), cut R (t k) y * cut R (u k) y) atTop (𝓝 (∑ t, ∑ u, c t * c u * ∏ k, ∫ (y : Space), φ (t k) y * φ (u k) y))
    exact tendsto_finsetSum _ fun t _ => tendsto_finsetSum _ fun u _ =>
      (tendsto_finsetProd _ fun k _ => lim_S _ _).const_mul _
  have V : Tendsto (fun R => ∫ x, Vee x * Psi (cut R) c x ^ 2) atTop (𝓝 (∫ x, Vee x * Psi φ c x ^ 2)) := by
    simp only [Psi_V φ_nice, Psi_V (cut_nice _)]
    --> ⊢ Tendsto (fun R => ∑ t, ∑ u, c t * c u * ∑ i, ∑ j < i, (coul (fun y => cut R (t j) y * cut R (u j) y) fun y => cut R (t i) y * cut R (u i) y) * ∏ k ∈ (univ.erase i).erase j, ∫ (y : Space), cut R (t k) y * cut R (u k) y) atTop (𝓝 (∑ t, ∑ u, c t * c u * ∑ i, ∑ j < i, (coul (fun y => φ (t j) y * φ (u j) y) fun y => φ (t i) y * φ (u i) y) * ∏ k ∈ (univ.erase i).erase j, ∫ (y : Space), φ (t k) y * φ (u k) y))
    exact tendsto_finsetSum _ fun t _ => tendsto_finsetSum _ fun u _ => (tendsto_finsetSum _ fun i _ =>
      tendsto_finsetSum _ fun j _ => (lim_G _ _ _ _).mul (tendsto_finsetProd _ fun k _ => lim_S _ _)).const_mul _
  have H := tendsto_finsetSum univ fun t _ => tendsto_finsetSum univ fun u _ => (tendsto_finsetSum univ fun i _ =>
    (lim_H (t i) (u i)).mul (tendsto_finsetProd (univ.erase i) fun k _ => lim_S (t k) (u k))).const_mul (c t * c u)
  --> H : Tendsto (fun b => ∑ c_1, ∑ c_2, c c_1 * c c_2 * ∑ c, (∫ (x : Space), hd b (c_1 c) (c_2 c) x) * ∏ c ∈ univ.erase c, ∫ (x : Space), cut b (c_1 c) x * cut b (c_2 c) x) atTop (𝓝 (∑ c_1, ∑ c_2, c c_1 * c c_2 * ∑ c, (-↑(Numerics.al ↑(c_2 c)) ^ 2 / 2 * ∫ (x : Space), φ (c_1 c) x * φ (c_2 c) x) * ∏ c ∈ univ.erase c, ∫ (x : Space), φ (c_1 c) x * φ (c_2 c) x))
  simp only [Psi_en] at B
  --> B : ∀ (R : ℝ), … ≤ (∑ t, ∑ u, c t * c u * ∑ i, (∫ (y : Space), hd R (t i) (u i) y) * ∏ k ∈ univ.erase i, ∫ (y : Space), cut R (t k) y * cut R (u k) y) + l * ∫ (x : Cf N), Vee x * Psi (cut R) c x ^ 2
  have L := le_of_tendsto_of_tendsto' (S.const_mul _) (H.add (V.const_mul l)) B
  --> L : (-(52 + 2 * ↑N) + l * b) * ∫ (x : Cf N), Psi φ c x ^ 2 ≤ (∑ c_1, ∑ c_2, c c_1 * c c_2 * ∑ c, (-↑(Numerics.al ↑(c_2 c)) ^ 2 / 2 * ∫ (x : Space), φ (c_1 c) x * φ (c_2 c) x) * ∏ c ∈ univ.erase c, ∫ (x : Space), φ (c_1 c) x * φ (c_2 c) x) + l * ∫ (x : Cf N), Vee x * Psi φ c x ^ 2
  have := L.trans (add_le_add (b := -(52 + 2 * N) * ∫ x, Psi φ c x ^ 2) ?_ le_rfl)
  --> this : (-(52 + 2 * ↑N) + l * b) * ∫ (x : Cf N), Psi φ c x ^ 2 ≤ (-(52 + 2 * ↑N) * ∫ (x : Cf N), Psi φ c x ^ 2) + l * ∫ (x : Cf N), Vee x * Psi φ c x ^ 2
  · exact le_of_mul_le_mul_left (by linarith) l0
  --> ⊢ ∑ c_1, ∑ c_2, c c_1 * c c_2 * ∑ c, (-↑(Numerics.al ↑(c_2 c)) ^ 2 / 2 * ∫ (x : Space), φ (c_1 c) x * φ (c_2 c) x) * ∏ c ∈ univ.erase c, ∫ (x : Space), φ (c_1 c) x * φ (c_2 c) x ≤ -(52 + 2 * ↑N) * ∫ (x : Cf N), Psi φ c x ^ 2
  rw [Psi_S φ_nice, mul_sum]; refine sum_le_sum fun t _ => ?_
  --> t : Tup N;  x✝ : t ∈ univ
  --> ⊢ ∑ c_1, c t * c c_1 * ∑ c, (-↑(Numerics.al ↑(c_1 c)) ^ 2 / 2 * ∫ (x : Space), φ (t c) x * φ (c_1 c) x) * ∏ c ∈ univ.erase c, ∫ (x : Space), φ (t c) x * φ (c_1 c) x ≤ -(52 + 2 * ↑N) * ∑ u, c t * c u * ∏ k, ∫ (y : Space), φ (t k) y * φ (u k) y
  rw [mul_sum]; refine sum_le_sum fun u _ => ?_
  --> u : Tup N;  x✝ : u ∈ univ
  --> ⊢ c t * c u * ∑ c, (-↑(Numerics.al ↑(u c)) ^ 2 / 2 * ∫ (x : Space), φ (t c) x * φ (u c) x) * ∏ c ∈ univ.erase c, ∫ (x : Space), φ (t c) x * φ (u c) x ≤ -(52 + 2 * ↑N) * (c t * c u * …)
  simp only [mul_assoc (_ / 2 : ℝ), fun i => mul_prod_erase univ (fun k => ∫ y, φ (t k) y * φ (u k) y) (mem_univ i), ← sum_mul]
  --> ⊢ c t * c u * ((∑ i, -↑(Numerics.al ↑(u i)) ^ 2 / 2) * ∏ c, …) ≤ -(52 + 2 * ↑N) * (c t * c u * ∏ c, …)
  by_cases g : Good up u
  swap; /-> g : ¬Good up u -/ simp [h.2 u g]
  --> g : Good up u
  simp only [Orth.eq, prod_ite_zero, mem_univ]
  --> ⊢ c t * c u * (… * if ∀ (i : Fin N), True → t i = u i then ∏ i, ν (t i) else 0) ≤ -(52 + 2 * ↑N) * (c t * c u * if ∀ (i : Fin N), True → t i = u i then ∏ i, ν (t i) else 0)
  split_ifs with e
  swap; /-> e : ¬∀ (i : Fin N), True → t i = u i  ⊢ c t * c u * ((∑ i, -↑(Numerics.al ↑(u i)) ^ 2 / 2) * 0) ≤ -(52 + 2 * ↑N) * (c t * c u * 0) -/ simp
  --> e : ∀ (i : Fin N), True → t i = u i
  --> ⊢ c t * c u * (… * ∏ i, ν (t i)) ≤ -(52 + 2 * ↑N) * (c t * c u * ∏ i, ν (t i))
  obtain rfl : t = u := funext fun k => e k trivial
  --> ⊢ c t * c t * ((∑ i, -↑(Numerics.al ↑(t i)) ^ 2 / 2) * ∏ i, ν (t i)) ≤ -(52 + 2 * ↑N) * (c t * c t * ∏ i, ν (t i))
  linarith [mul_le_mul_of_nonneg_left (good_en g) (mul_nonneg (mul_self_nonneg (c t))
    (prod_pos (s := univ) fun k _ => Orth.pos (t k)).le)]

end Ion
end

/-! Antisymmetric coefficients for one spin, in terms of the listed strings. -/
noncomputable section
namespace Ion
open Finset Function Numerics
variable {n : ℕ}

def Alt (c : Tup n → ℝ) : Prop := ∀ i j, i ≠ j → ∀ u, c (u ∘ Equiv.swap i j) = -c u
def Core (u : Tup n) : Prop := ∀ a : Fin 14, a.val < 5 → ∃ i, u i = a

lemma Alt.perm {c c' : Tup n → ℝ} (h : Alt c) (k : Alt c') (σ : Equiv.Perm (Fin n)) :
    ∀ u, c (u ∘ σ) * c' (u ∘ σ) = c u * c' u := by
  induction σ using Equiv.Perm.swap_induction_on with
  --> ⊢ ∀ (u : Fin n → Fin 14), c (u ∘ ⇑1) * c' (u ∘ ⇑1) = c u * c' u
  | one => simp
  --> i j : Fin n;  e : i ≠ j;  ih : ∀ (u : Fin n → Fin 14), c (u ∘ ⇑σ) * c' (u ∘ ⇑σ) = c u * c' u
  --> ⊢ ∀ (u : Fin n → Fin 14), c (u ∘ ⇑(Equiv.swap i j * σ)) * c' (u ∘ ⇑(Equiv.swap i j * σ)) = c u * c' u
  | swap_mul σ i j e ih => intro u; /-> u : Fin n → Fin 14 -/ rw [Equiv.Perm.coe_mul, ← comp_assoc, ih, h i j e, k i j e, neg_mul_neg]

lemma Alt.inj {c : Tup n → ℝ} (h : Alt c) {u} (k : c u ≠ 0) : Injective u := fun i j e => by
  --> ⊢ i = j
  by_contra n
  --> c : Tup n✝ → ℝ;  u : Tup n✝;  i j : Fin n✝;  n : ¬i = j  ⊢ False
  have := h i j n u
  --> this : c (u ∘ ⇑(Equiv.swap i j)) = -c u
  rw [show u ∘ Equiv.swap i j = u from funext (Equiv.apply_swap_eq_self e)] at this
  --> this : c u = -c u
  exact k (by linarith)

lemma ex_perm {u v : Tup n} (h : Injective v) (k : ∀ i, ∃ j, u j = v i) : ∃ σ : Equiv.Perm (Fin n), u ∘ σ = v := by
  choose f k using k
  --> f : Fin n → Fin n;  k : ∀ (i : Fin n), u (f i) = v i
  exact ⟨.ofBijective f (Finite.injective_iff_bijective.1 fun i j e => h (by rw [← k, e, k])), funext k⟩

@[to_additive] lemma prod_Iio_val {M : Type} [CommMonoid M] (k : Fin n) (f : ℕ → M) :
    ∏ l ∈ range k, f l = ∏ l ∈ Iio k, f l := by
  rw [← Nat.Iio_eq_range, ← Fin.map_valEmbedding_Iio, prod_map]; /-> ⊢ ∏ x < k, f (Fin.valEmbedding x) = ∏ l < k, f ↑l -/ rfl

def vdm (u : Tup n) : ℝ := (Matrix.vandermonde fun k => ((u k).val : ℝ)).det
lemma vdm_eq {u : Tup n} {f : ℕ → ℕ} (h : ∀ k, (u k).val = f k) :
    vdm u = ∏ k ∈ range n, ∏ l ∈ range k, ((f k : ℝ) - f l) := by
  rw [vdm, Matrix.det_vandermonde, prod_range]
  --> ⊢ ∏ i, ∏ j > i, (↑↑(u j) - ↑↑(u i)) = ∏ i, ∏ l ∈ range ↑i, (↑(f ↑i) - ↑(f l))
  simp only [prod_Iio_val, h]
  --> ⊢ ∏ x, ∏ x_1 > x, (↑(f ↑x_1) - ↑(f ↑x)) = ∏ x, ∏ l < x, (↑(f ↑x) - ↑(f ↑l))
  exact prod_comm' (by simp)
lemma vdm_alt : Alt (vdm (n := n)) := fun i j e u =>
  (Matrix.det_permute (Equiv.swap i j) (Matrix.vandermonde fun k => ((u k).val : ℝ))).trans (by simp [e, vdm])

def T (s I : ℕ) : Tup (ne s) := fun i => Fin.ofNat 14 (st s I i)
def δ (s J : ℕ) (u : Tup (ne s)) : ℝ := if ∏ k, occ s J (u k) = 0 then 0 else vdm u / vd s J

lemma δ_alt (s J) : Alt (δ s J) := fun i j e u => by
  --> ⊢ δ s J (u ∘ ⇑(Equiv.swap i j)) = -δ s J u
  simp only [δ, vdm_alt i j e, comp, Equiv.prod_comp (Equiv.swap i j) fun k => occ s J (u k)]
  --> ⊢ (if ∏ i, occ s J ↑(u i) = 0 then 0 else -vdm u / vd s J) = -if ∏ k, occ s J ↑(u k) = 0 then 0 else vdm u / vd s J
  split_ifs <;> ring

lemma ne_ge (s) : 5 ≤ ne s := by unfold ne; /-> ⊢ 5 ≤ if s = 0 then 7 else 7 -/ split_ifs <;> norm_num

section
variable (F : Facts) {s I J : ℕ} (hs : s < 2)
include F hs

lemma T_val (h : I < ns s) (i) : (T s I i).val = st s I i := Nat.mod_eq_of_lt ((F.2.1 s hs I h).2.1 i i.2)

lemma δ_T (hI : I < ns s) (hJ : J < ns s) : δ s J (T s I) = if I = J then 1 else 0 := by
  obtain ⟨h1, -, -, h2⟩ := F.2.1 s hs I hI
  --> h1 : vd s I ≠ 0;  h2 : ∀ J < ns s, I = J ∨ ∏ k ∈ range (ne s), occ s J (st s I k) = 0
  simp only [δ, T_val F hs hI]
  --> ⊢ (if ∏ x, occ s J (st s I ↑x) = 0 then 0 else vdm (T s I) / vd s J) = if I = J then 1 else 0
  by_cases e : I = J
  --> e : I = J
  · subst e
    --> hJ : I < ns s
    --> ⊢ (if ∏ x, occ s I (st s I ↑x) = 0 then 0 else vdm (T s I) / vd s I) = if I = I then 1 else 0
    rw [if_neg, if_pos rfl, vdm_eq (T_val F hs hI)]
    --> ⊢ (∏ k ∈ range (ne s), ∏ l ∈ range k, (↑(st s I k) - ↑(st s I l))) / vd s I = 1
    · exact div_self h1
    --> ⊢ ¬∏ x, occ s I (st s I ↑x) = 0
    · refine prod_ne_zero_iff.2 fun k _ h => ?_
      --> k : Fin (ne s);  x✝ : k ∈ univ;  h : occ s I (st s I ↑k) = 0  ⊢ False
      simpa [kd] using sum_eq_zero_iff.1 h k (mem_range.2 k.2)
  --> e : ¬I = J
  · rw [if_neg e, if_pos]
    --> ⊢ ∏ x, occ s J (st s I ↑x) = 0
    exact (prod_range _).symm.trans ((h2 J hJ).resolve_left e)

lemma δ_perm (hJ : J < ns s) {u} (h : δ s J u ≠ 0) : ∃ σ : Equiv.Perm _, T s J ∘ σ = u := by
  refine ex_perm ((δ_alt s J).inj h) fun i => ?_
  --> i : Fin (ne s)  ⊢ ∃ j, T s J j = u i
  obtain ⟨j, m, e⟩ := exists_ne_zero_of_sum_ne_zero (prod_ne_zero_iff.1 (fun k => h (if_pos k)) i (mem_univ i))
  --> j : ℕ;  m : j ∈ range (ne s);  e : kd (st s J j) ↑(u i) ≠ 0
  exact ⟨⟨j, mem_range.1 m⟩, Fin.ext (by simpa [T_val F hs hJ, kd] using e)⟩

lemma δ_core (hJ : J < ns s) {u} (h : ¬Core u) : δ s J u = 0 := by
  by_contra k
  --> k : ¬δ s J u = 0  ⊢ False
  obtain ⟨σ, rfl⟩ := δ_perm F hs hJ k
  --> σ : Equiv.Perm (Fin (ne s));  h : ¬Core (T s J ∘ ⇑σ);  k : ¬δ s J (T s J ∘ ⇑σ) = 0
  refine h fun a ha => ⟨σ.symm ⟨a, ha.trans_le (ne_ge s)⟩, Fin.ext ?_⟩
  --> a : Fin 14;  ha : ↑a < 5  ⊢ ↑((T s J ∘ ⇑σ) ((Equiv.symm σ) ⟨↑a, ⋯⟩)) = ↑a
  simpa [T_val F hs hJ] using (F.2.1 s hs J hJ).2.2.1 a ha

lemma δ_dual (hJ : J < ns s) {c} (h : Alt c) : ∑ u, δ s J u * c u = (ne s).factorial * c (T s J) := by
  have e := δ_T F hs hJ hJ
  --> e : δ s J (T s J) = if J = J then 1 else 0
  rw [if_pos rfl] at e
  --> e : δ s J (T s J) = 1
  have i := (δ_alt s J).inj (e.trans_ne one_ne_zero)
  --> i : Injective (T s J)
  rw [← Fintype.sum_of_injective (fun σ : Equiv.Perm _ => T s J ∘ σ) (fun σ τ h => Equiv.ext fun k => i (congrFun h k))
    (fun _ => c (T s J))]
  --> ⊢ ∑ i, c (T s J) = ↑(ne s).factorial * c (T s J)
  · simp [Fintype.card_perm]
  --> ⊢ ∀ i ∉ Set.range fun σ => T s J ∘ ⇑σ, δ s J i * c i = 0
  · exact fun u k => mul_eq_zero_of_left (by_contra fun z => k (δ_perm F hs hJ z)) _
  --> ⊢ ∀ (i : Equiv.Perm (Fin (ne s))), c (T s J) = δ s J (T s J ∘ ⇑i) * c (T s J ∘ ⇑i)
  · intro σ; /-> σ : Equiv.Perm (Fin (ne s))  ⊢ c (T s J) = δ s J (T s J ∘ ⇑σ) * c (T s J ∘ ⇑σ) -/ rw [(δ_alt s J).perm h, e, one_mul]

lemma δ_expand {c} (h : Alt c) (k : ∀ u, ¬Core u → c u = 0) (u) : c u = ∑ J ∈ range (ns s), δ s J u * c (T s J) := by
  let d (u) := c u - ∑ J ∈ range (ns s), δ s J u * c (T s J)
  have a : Alt d := fun i j e u => by simp [d, h i j e, δ_alt s _ i j e]; /-> i j : Fin (ne s);  e : i ≠ j;  u : Fin (ne s) → Fin 14  ⊢ -c u + ∑ x ∈ range (ns s), δ s x u * c (T s x) = ∑ J ∈ range (ns s), δ s J u * c (T s J) - c u -/ ring
  by_contra z
  --> z : ¬c u = ∑ J ∈ range (ns s), δ s J u * c (T s J)  ⊢ False
  replace z : d u ≠ 0 := sub_ne_zero.2 z
  have co : Core u := by_contra fun n => z (by
    --> n : ¬Core u  ⊢ d u = 0
    simp only [d]; /-> ⊢ c u - ∑ J ∈ range (ns s), δ s J u * c (T s J) = 0 -/ rw [k u n, sum_eq_zero fun J m => by rw [δ_core F hs (mem_range.1 m) n, zero_mul], sub_self])
  let m : Fin (2 ^ 14) := finFunctionFinEquiv fun a => if a ∈ image u univ then 1 else 0
  have b (a : Fin 14) : bit m a = if a ∈ image u univ then 1 else 0 := by
    rw [bit, ← finFunctionFinEquiv_symm_apply_val, Equiv.symm_apply_apply]; /-> ⊢ ↑(if a ∈ image u univ then 1 else 0) = if a ∈ image u univ then 1 else 0 -/ split_ifs <;> rfl
  obtain h | h | ⟨hI, h⟩ := F.2.2.1 s hs m m.2
  --> h : ∏ a ∈ range 5, bit (↑m) a = 0
  · obtain ⟨a, l, e⟩ := prod_eq_zero_iff.1 h
    --> a : ℕ;  l : a ∈ range 5;  e : bit (↑m) a = 0
    rw [mem_range] at l
    --> l : a < 5
    rw [b ⟨a, by omega⟩, if_pos (by simpa using co ⟨a, by omega⟩ l)] at e
    --> e : 1 = 0
    exact one_ne_zero e
  --> h : ∑ a ∈ range 14, bit (↑m) a ≠ ne s
  · apply h
    --> ⊢ ∑ a ∈ range 14, bit (↑m) a = ne s
    simp only [sum_range, b, sum_ite_mem, univ_inter, ← card_eq_sum_ones, card_image_of_injective _ (a.inj z), card_fin]
  --> hI : idx s ↑m < ns s;  h : ∀ i < ne s, bit (↑m) (st s (idx s ↑m) i) = 1
  · generalize idx s m = I at hI h
    --> I : ℕ;  hI : I < ns s;  h : ∀ i < ne s, bit (↑m) (st s I i) = 1
    obtain ⟨σ, e⟩ := ex_perm (u := u) ((δ_alt s I).inj (u := T s I) (by simp [δ_T F hs hI hI])) fun i => by
      --> i : Fin (ne s)  ⊢ ∃ j, u j = T s I i
      have := h i i.2
      --> this : bit (↑m) (st s I ↑i) = 1
      rw [← T_val F hs hI, b] at this
      --> this : (if T s I i ∈ image u univ then 1 else 0) = 1
      simpa using this
    --> σ : Equiv.Perm (Fin (ne s));  e : u ∘ ⇑σ = T s I
    have : d (T s I) = 0 := by
      simp only [d]; rw [sum_congr rfl fun J m => by rw [δ_T F hs hI (mem_range.1 m)]]; /-> ⊢ c (T s I) - ∑ J ∈ range (ns s), (if I = J then 1 else 0) * c (T s J) = 0 -/ simp [hI]
    exact z (by simpa [e, this] using a.perm a σ u)

lemma sg_val (hI : I < ns s) (J) (i j : Fin (ne s)) (a b : Fin 14) :
    sg s I J i a j b = δ s J (update (update (T s I) i a) j b) := by
  have this (k) : (update (update (T s I) i a) j b k).val = put s I i a j b k := by
    simp only [update_apply, put, Fin.val_inj, apply_ite Fin.val, T_val F hs hI]
  rw [δ, vdm_eq this, sg, prod_range]; /-> ⊢ (if ∏ i_1, occ s J (put s I ↑i ↑a ↑j ↑b ↑i_1) = 0 then 0 else (∏ k ∈ range (ne s), ∏ l ∈ range k, (↑(put s I (↑i) (↑a) (↑j) (↑b) k) - ↑(put s I (↑i) (↑a) (↑j) (↑b) l))) / vd s J) = if ∏ k, occ s J ↑(update (update (T s I) i a) j b k) = 0 then 0 else (∏ k ∈ range (ne s), ∏ l ∈ range k, (↑(put s I (↑i) (↑a) (↑j) (↑b) k) - ↑(put s I (↑i) (↑a) (↑j) (↑b) l))) / vd s J -/ simp only [this]

lemma one_eq (hI : I < ns s) (J) (i : Fin (ne s)) (a : Fin 14) : one s I J i a = δ s J (update (T s I) i a) := by
  rw [one, sg_val F hs hI, update_idem]
end

/-- The repulsion, acting on coefficients. -/
def Rep (c : Tup n → ℝ) (t : Tup n) : ℝ :=
  ∑ i, ∑ j ∈ Iio i, ∑ a : Fin 14, ∑ b : Fin 14, gg (t i) a (t j) b * c (update (update t i a) j b)

lemma same_eq (F : Facts) {s I} (hs : s < 2) (hI : I < ns s) (J) : same s I J = Rep (δ s J) (T s I) := by
  rw [same, sum_range]
  --> ⊢ ∑ i, ∑ j ∈ range ↑i, ∑ a ∈ range 14, ∑ b ∈ range 14, gg (st s I ↑i) a (st s I j) b * sg s I J (↑i) a j b = Rep (δ s J) (T s I)
  simp only [sum_Iio_val, sum_range (n := 14), sg_val F hs hI, Rep, T_val F hs hI]

end Ion
end

/-! Both spins together: the repulsion in the basis of determinants. -/
noncomputable section
namespace Ion
open Finset Function Numerics
variable {n m : ℕ}

def lft (t : Tup (n + m)) : Tup n := fun i => t (Fin.castAdd m i)
def rgt (t : Tup (n + m)) : Tup m := fun i => t (Fin.natAdd n i)
@[simp] lemma lft_app (u : Tup n) (d : Tup m) : lft (Fin.append u d) = u := funext (Fin.append_left u d)
@[simp] lemma rgt_app (u : Tup n) (d : Tup m) : rgt (Fin.append u d) = d := funext (Fin.append_right u d)
lemma app_eq (t : Tup (n + m)) : Fin.append (lft t) (rgt t) = t := Fin.append_castAdd_natAdd
lemma ca_lt (i : Fin n) (j : Fin m) : Fin.castAdd m i < Fin.natAdd n j := by simp [Fin.lt_def]; /-> ⊢ ↑i < n + ↑j -/ omega
@[simp] lemma lft_ul (t : Tup (n + m)) (i a) : lft (update t (Fin.castAdd m i) a) = update (lft t) i a := by
  funext k; /-> k : Fin n  ⊢ lft (update t (Fin.castAdd m i) a) k = update (lft t) i a k -/ simp [lft, update_apply]
@[simp] lemma lft_ur (t : Tup (n + m)) (i a) : lft (update t (Fin.natAdd n i) a) = lft t := by
  funext k; /-> k : Fin n  ⊢ lft (update t (Fin.natAdd n i) a) k = lft t k -/ simp [lft, (ca_lt _ _).ne]
@[simp] lemma rgt_ul (t : Tup (n + m)) (i a) : rgt (update t (Fin.castAdd m i) a) = rgt t := by
  funext k; /-> k : Fin m  ⊢ rgt (update t (Fin.castAdd m i) a) k = rgt t k -/ simp [rgt, (ca_lt _ _).ne']
@[simp] lemma rgt_ur (t : Tup (n + m)) (i a) : rgt (update t (Fin.natAdd n i) a) = update (rgt t) i a := by
  funext k; /-> k : Fin m  ⊢ rgt (update t (Fin.natAdd n i) a) k = update (rgt t) i a k -/ simp [rgt, update_apply]

lemma anti_iff (c : Tup n → Tup m → ℝ) :
    Anti n (fun t => c (lft t) (rgt t)) ↔ (∀ d, Alt (c · d)) ∧ ∀ u, Alt (c u) := by
  simp only [Anti, Alt, Equiv.comp_swap_eq_update]
  refine ⟨fun h => ⟨fun d i j e u => ?_, fun u i j e d => ?_⟩, fun h i j e s t => ?_⟩
  --> h : ∀ (i j : Fin (n + m)), i ≠ j → (↑i < n ↔ ↑j < n) → ∀ (t : Fin (n + m) → Fin 14), c (lft (update (update t j (t i)) i (t j))) (rgt (update (update t j (t i)) i (t j))) = -c (lft t) (rgt t)
  --> d : Tup m;  i j : Fin n;  e : i ≠ j;  u : Fin n → Fin 14
  --> ⊢ c (update (update u j (u i)) i (u j)) d = -c u d
  · simpa using h (Fin.castAdd m i) (Fin.castAdd m j) (by simpa) (by simp) (Fin.append u d)
  --> h : ∀ (i j : Fin (n + m)), i ≠ j → (↑i < n ↔ ↑j < n) → ∀ (t : Fin (n + m) → Fin 14), c (lft (update (update t j (t i)) i (t j))) (rgt (update (update t j (t i)) i (t j))) = -c (lft t) (rgt t)
  --> u : Tup n;  i j : Fin m;  e : i ≠ j;  d : Fin m → Fin 14
  --> ⊢ c u (update (update d j (d i)) i (d j)) = -c u d
  · simpa using h (Fin.natAdd n i) (Fin.natAdd n j) (by simpa) (by simp) (Fin.append u d)
  --> h : (∀ (d : Tup m) (i j : Fin n), i ≠ j → ∀ (u : Fin n → Fin 14), c (update (update u j (u i)) i (u j)) d = -c u d) ∧ ∀ (u : Tup n) (i j : Fin m), i ≠ j → ∀ (u_1 : Fin m → Fin 14), c u (update (update u_1 j (u_1 i)) i (u_1 j)) = -c u u_1
  --> i j : Fin (n + m);  e : i ≠ j;  s : ↑i < n ↔ ↑j < n;  t : Fin (n + m) → Fin 14
  --> ⊢ c (lft (update (update t j (t i)) i (t j))) (rgt (update (update t j (t i)) i (t j))) = -c (lft t) (rgt t)
  · induction i using Fin.addCases <;> induction j using Fin.addCases <;> simp at s e ⊢
    --> i✝¹ i✝ : Fin n;  s : True;  e : ¬i✝¹ = i✝
    --> ⊢ c (update (update (lft t) i✝ (t (Fin.castAdd m i✝¹))) i✝¹ (t (Fin.castAdd m i✝))) (rgt t) = -c (lft t) (rgt t)
    exacts [h.1 _ _ _ e _, h.2 _ _ _ e _]

lemma good_iff (t : Tup (n + m)) : Good n t ↔ Core (lft t) ∧ Core (rgt t) := by
  have e (p : Fin (n + m) → Prop) : (∃ i, p i) ↔ (∃ i, p (Fin.castAdd m i)) ∨ ∃ i, p (Fin.natAdd n i) := by
    rw [finSumFinEquiv.surjective.exists]; /-> ⊢ (∃ x, p (finSumFinEquiv x)) ↔ (∃ i, p (Fin.castAdd m i)) ∨ ∃ i, p (Fin.natAdd n i) -/ simp
  simp [Good, Core, e, lft, rgt, forall_and, and_comm]

lemma Rep_mul (f : Tup n → ℝ) (g : Tup m → ℝ) (u d) : Rep (fun t => f (lft t) * g (rgt t)) (Fin.append u d) =
    Rep f u * g d + f u * Rep g d + ∑ i, ∑ a : Fin 14,
      (∑ j, ∑ b : Fin 14, gg (d i) a (u j) b * f (update u j b)) * g (update d i a) := by
  have s {n} (i : Fin n) (f : Fin n → ℝ) : ∑ j ∈ Iio i, f j = ∑ j, if j < i then f j else 0 := by
    rw [← sum_filter, filter_gt_eq_Iio]
  have l (i j : Fin n) : Fin.castAdd m i < Fin.castAdd m j ↔ i < j := Iff.rfl
  rw [Rep]
  --> ⊢ ∑ i, ∑ j < i, ∑ a, ∑ b, gg ↑(Fin.append u d i) ↑a ↑(Fin.append u d j) ↑b * (f (lft (update (update (Fin.append u d) i a) j b)) * g (rgt (update (update (Fin.append u d) i a) j b))) = …
  simp only [s, Fin.sum_univ_add (a := n) (b := m), ca_lt, (ca_lt _ _).not_gt, l, Fin.natAdd_lt_natAdd_iff, if_true, if_false,
    lft_ul, lft_ur, rgt_ul, rgt_ur, lft_app, rgt_app, Fin.append_left, Fin.append_right, sum_const_zero, add_zero, sum_add_distrib]
  --> ⊢ (∑ x, ∑ x_1, if x_1 < x then ∑ x_2, ∑ x_3, gg ↑(u x) ↑x_2 ↑(u x_1) ↑x_3 * (f (update (update u x x_2) x_1 x_3) * g d) else 0) + (∑ x, ∑ x_1, ∑ x_2, ∑ x_3, gg ↑(d x) ↑x_2 ↑(u x_1) ↑x_3 * (f (update u x_1 x_3) * g (update d x x_2)) + ∑ x, ∑ x_1, if x_1 < x then ∑ x_2, ∑ x_3, gg ↑(d x) ↑x_2 ↑(d x_1) ↑x_3 * (f u * g (update (update d x x_2) x_1 x_3)) else 0) = …
  simp only [← s, Rep, sum_mul, mul_sum, mul_assoc, mul_left_comm (f u)]
  rw [← add_assoc, add_right_comm]; congr 1
  --> ⊢ … = ∑ x, ∑ x_1, ∑ x_2, ∑ x_3, gg ↑(d x) ↑x_1 ↑(u x_2) ↑x_3 * (f (update u x_2 x_3) * g (update d x x_1))
  exact sum_congr rfl fun i _ => sum_comm

lemma Rep_anti (sy : ∀ a b c d : Fin 14, gg a b c d = gg c d a b) {up} {c : Tup n → ℝ} (h : Anti up c) : Anti up (Rep c) := by
  let X (t : Tup n) (i j) := ∑ a : Fin 14, ∑ b : Fin 14, gg (t i) a (t j) b * c (update (update t i a) j b)
  have two (t) : Rep c t + Rep c t = ∑ i, ∑ j, if i = j then 0 else X t i j := by
    have : Rep c t = ∑ i, ∑ j, if j < i then X t i j else 0 := by simp only [← sum_filter, filter_gt_eq_Iio]; /-> ⊢ Rep c t = ∑ x, ∑ x_1 < x, X t x x_1 -/ rfl
    rw [this]; nth_rw 2 [sum_comm]
    --> ⊢ ((∑ i, ∑ j, if j < i then X t i j else 0) + ∑ y, ∑ x, if y < x then X t x y else 0) = …
    simp only [← sum_add_distrib]
    --> ⊢ ∑ x, ∑ x_1, ((if x_1 < x then X t x x_1 else 0) + if x < x_1 then X t x_1 x else 0) = …
    refine sum_congr rfl fun i _ => sum_congr rfl fun j _ => ?_
    --> i : Fin n;  x✝¹ : i ∈ univ;  j : Fin n;  x✝ : j ∈ univ
    --> ⊢ ((if j < i then X t i j else 0) + if i < j then X t j i else 0) = if i = j then 0 else X t i j
    rcases lt_trichotomy i j with l | l | l
    --> l : i < j
    · simp only [l, l.not_gt, l.ne, if_true, if_false, zero_add, X, update_comm l.ne', sy (t j)]; /-> ⊢ ∑ x, ∑ x_1, gg ↑(t i) ↑x_1 ↑(t j) ↑x * c (update (update t i x_1) j x) = ∑ a, ∑ b, gg ↑(t i) ↑a ↑(t j) ↑b * c (update (update t i a) j b) -/ exact sum_comm
    --> l : i = j
    · simp [l]
    --> l : j < i
    · simp [l, l.not_gt, l.ne']
  intro i j e s t
  --> i j : Fin n;  e : i ≠ j;  s : ↑i < up ↔ ↑j < up;  t : Fin n → Fin 14
  --> ⊢ Rep c (t ∘ ⇑(Equiv.swap i j)) = -Rep c t
  have k := h i j e s
  --> k : ∀ (t : Fin n → Fin 14), c (t ∘ ⇑(Equiv.swap i j)) = -c t
  generalize Equiv.swap i j = σ at k
  --> σ : Equiv.Perm (Fin n);  k : ∀ (t : Fin n → Fin 14), c (t ∘ ⇑σ) = -c t  ⊢ Rep c (t ∘ ⇑σ) = -Rep c t
  have this (i j) : X (t ∘ σ) i j = -X t (σ i) (σ j) := by
    simp only [X, ← sum_neg_distrib, ← mul_neg, ← k, update_comp_equiv, Equiv.symm_apply_apply, comp_apply]
  suffices Rep c (t ∘ σ) + Rep c (t ∘ σ) = -(Rep c t + Rep c t) by linarith
  simp only [two, ← sum_neg_distrib]
  --> ⊢ (∑ i, ∑ j, if i = j then 0 else X (t ∘ ⇑σ) i j) = ∑ x, ∑ x_1, -if x = x_1 then 0 else X t x x_1
  refine Fintype.sum_equiv σ _ _ fun i => Fintype.sum_equiv σ _ _ fun j => ?_
  --> e : i✝ ≠ j✝;  s : ↑i✝ < up ↔ ↑j✝ < up
  --> ⊢ (if i = j then 0 else X (t ∘ ⇑σ) i j) = -if σ i = σ j then 0 else X t (σ i) (σ j)
  simp [this, neg_ite]

lemma Rep_sum (s : Finset ℕ) (B : ℕ → Tup n → ℝ) (x : ℕ → ℝ) (t) :
    Rep (fun t => ∑ q ∈ s, B q t * x q) t = ∑ q ∈ s, Rep (B q) t * x q := by
  simp only [Rep, mul_sum, sum_mul, mul_assoc]
  --> ⊢ ∑ x_1, ∑ x_2 < x_1, ∑ x_3, ∑ x_4, ∑ i ∈ s, gg ↑(t x_1) ↑x_3 ↑(t x_2) ↑x_4 * (B i (update (update t x_1 x_3) x_2 x_4) * x i) = ∑ q ∈ s, ∑ x_1, ∑ x_2 < x_1, ∑ x_3, ∑ x_4, gg ↑(t x_1) ↑x_3 ↑(t x_2) ↑x_4 * (B q (update (update t x_1 x_3) x_2 x_4) * x q)
  symm; iterate 3 rw [sum_comm]; refine sum_congr rfl fun _ _ => ?_
  --> x✝⁵ : Fin n;  x✝⁴ : x✝⁵ ∈ univ;  x✝³ : Fin n;  x✝² : x✝³ ∈ Iio x✝⁵;  x✝¹ : Fin 14;  x✝ : x✝¹ ∈ univ
  --> ⊢ ∑ x_1 ∈ s, ∑ x_2, gg ↑(t x✝⁵) ↑x✝¹ ↑(t x✝³) ↑x_2 * (B x_1 (update (update t x✝⁵ x✝¹) x✝³ x_2) * x x_1) = ∑ x_1, ∑ i ∈ s, gg ↑(t x✝⁵) ↑x✝¹ ↑(t x✝³) ↑x_1 * (B i (update (update t x✝⁵ x✝¹) x✝³ x_1) * x i)
  exact sum_comm

abbrev NN := ne 0 + ne 1
def TT (p : ℕ) : Tup NN := Fin.append (T 0 (p / ns 1)) (T 1 (p % ns 1))
def BB (p : ℕ) (t : Tup NN) : ℝ := δ 0 (p / ns 1) (lft t) * δ 1 (p % ns 1) (rgt t)
def cc (x : ℕ → ℝ) (t : Tup NN) : ℝ := ∑ p ∈ range dim, BB p t * x p

lemma split_lt {p} (h : p ∈ range dim) : p / ns 1 < ns 0 ∧ p % ns 1 < ns 1 :=
  ⟨(Fin.divNat (m := ns 0) (n := ns 1) ⟨p, mem_range.1 h⟩).2, (Fin.modNat (m := ns 0) (n := ns 1) ⟨p, mem_range.1 h⟩).2⟩
lemma split_sum (f : ℕ → ℕ → ℝ) : ∑ I ∈ range (ns 0), ∑ K ∈ range (ns 1), f I K = ∑ p ∈ range dim, f (p / ns 1) (p % ns 1) := by
  rw [dim]; simp only [sum_range, ← Fintype.sum_prod_type']
  --> ⊢ ∑ x, f ↑x.1 ↑x.2 = ∑ i, f (↑i / ns 1) (↑i % ns 1)
  exact (finProdFinEquiv.symm.sum_comp _).symm

variable (F : Facts)
include F

lemma cc_adm (x) : Adm (ne 0) (cc x) := by
  refine ⟨(anti_iff fun u d => ∑ p ∈ range dim, δ 0 (p / ns 1) u * δ 1 (p % ns 1) d * x p).2 ⟨?_, ?_⟩, fun t h => ?_⟩
  --> ⊢ ∀ (d : Tup (ne 1)), Alt fun x_1 => ∑ p ∈ range dim, δ 0 (p / ns 1) x_1 * δ 1 (p % ns 1) d * x p
  · intro d i j e u; /-> d : Tup (ne 1);  i j : Fin (ne 0);  e : i ≠ j;  u : Fin (ne 0) → Fin 14  ⊢ (fun x_1 => …) (u ∘ ⇑(Equiv.swap i j)) = -(fun x_1 => ∑ p ∈ range dim, δ 0 (p / ns 1) x_1 * δ 1 (p % ns 1) d * x p) u -/ simp [δ_alt 0 _ i j e]
  --> ⊢ ∀ (u : Tup (ne 0)), Alt fun d => ∑ p ∈ range dim, δ 0 (p / ns 1) u * δ 1 (p % ns 1) d * x p
  · intro u i j e d; /-> u : Tup (ne 0);  i j : Fin (ne 1);  e : i ≠ j;  d : Fin (ne 1) → Fin 14  ⊢ (fun d => …) (d ∘ ⇑(Equiv.swap i j)) = -(fun d => ∑ p ∈ range dim, δ 0 (p / ns 1) u * δ 1 (p % ns 1) d * x p) d -/ simp [δ_alt 1 _ i j e]
  --> t : Tup NN;  h : ¬Good (ne 0) t  ⊢ cc x t = 0
  refine sum_eq_zero fun p hp => ?_
  --> p : ℕ;  hp : p ∈ range dim  ⊢ BB p t * x p = 0
  rcases not_and_or.1 (mt (good_iff t).2 h) with h | h
  --> h : ¬Core (lft t)
  · simp [BB, δ_core F two_pos (split_lt hp).1 h]
  --> h : ¬Core (rgt t)
  · simp [BB, δ_core F one_lt_two (split_lt hp).2 h]

lemma adm_cc {c} (h : Adm (ne 0) c) : c = cc fun p => c (TT p) := by
  obtain ⟨a, b⟩ := (anti_iff fun u d => c (Fin.append u d)).1 (by simpa only [app_eq] using h.1)
  --> a : ∀ (d : Tup (ne 1)), Alt fun x => c (Fin.append x d)
  --> b : ∀ (u : Tup (ne 0)), Alt fun d => c (Fin.append u d)
  have z (u d) (k : ¬(Core u ∧ Core d)) : c (Fin.append u d) = 0 := h.2 _ (by simpa only [good_iff, lft_app, rgt_app])
  ext t
  --> t : Tup NN  ⊢ c t = cc (fun p => c (TT p)) t
  refine Eq.trans ?_ (split_sum fun I K => δ 0 I (lft t) * δ 1 K (rgt t) * c (Fin.append (T 0 I) (T 1 K)))
  --> ⊢ c t = ∑ I ∈ range (ns 0), ∑ K ∈ range (ns 1), δ 0 I (lft t) * δ 1 K (rgt t) * c (Fin.append (T 0 I) (T 1 K))
  nth_rw 1 [← app_eq t]
  --> ⊢ c (Fin.append (lft t) (rgt t)) = …
  refine (δ_expand F two_pos (a _) (fun u k => z _ _ fun h => k h.1) _).trans (sum_congr rfl fun I _ => ?_)
  --> I : ℕ;  x✝ : I ∈ range (ns 0)  ⊢ δ 0 I (lft t) * c (Fin.append (T 0 I) (rgt t)) = …
  simp only [mul_assoc, ← mul_sum]; congr 1
  --> ⊢ c (Fin.append (T 0 I) (rgt t)) = ∑ i ∈ range (ns 1), δ 1 i (rgt t) * c (Fin.append (T 0 I) (T 1 i))
  exact δ_expand F one_lt_two (b _) (fun u k => z _ _ fun h => k h.2) _

lemma cc_dual (x) {c} (h : Anti (ne 0) c) :
    ∑ t, cc x t * c t = (ne 0).factorial * (ne 1).factorial * ∑ p ∈ range dim, x p * c (TT p) := by
  obtain ⟨a, b⟩ := (anti_iff fun u d => c (Fin.append u d)).1 (by simpa only [app_eq] using h)
  --> a : ∀ (d : Tup (ne 1)), Alt fun x => c (Fin.append x d)
  --> b : ∀ (u : Tup (ne 0)), Alt fun d => c (Fin.append u d)
  simp only [cc, sum_mul, mul_sum]
  --> ⊢ ∑ t, ∑ i ∈ range dim, BB i t * x i * c t = ∑ i ∈ range dim, … * (x i * c (TT i))
  rw [sum_comm]; refine sum_congr rfl fun p hp => ?_
  --> p : ℕ;  hp : p ∈ range dim
  --> ⊢ ∑ x_1, BB p x_1 * x p * c x_1 = ↑(ne 0).factorial * ↑(ne 1).factorial * (x p * c (TT p))
  rw [← (Fin.appendEquiv _ _).sum_comp, Fintype.sum_prod_type]
  --> ⊢ ∑ x_1, ∑ y, BB p ((Fin.appendEquiv (ne 0) (ne 1)) (x_1, y)) * x p * c ((Fin.appendEquiv (ne 0) (ne 1)) (x_1, y)) = …
  have e (u d) : BB p (Fin.appendEquiv _ _ (u, d)) * x p * c (Fin.appendEquiv _ _ (u, d)) =
      x p * (δ 0 (p / ns 1) u * (δ 1 (p % ns 1) d * c (Fin.append u d))) := by
    rw [show Fin.appendEquiv _ _ (u, d) = Fin.append u d from rfl, BB, lft_app, rgt_app]; /-> ⊢ δ 0 (p / ns 1) u * δ 1 (p % ns 1) d * x p * c (Fin.append u d) = … -/ ring
  --> e : ∀ (u : Fin (ne 0) → Fin 14) (d : Fin (ne 1) → Fin 14), BB p ((Fin.appendEquiv (ne 0) (ne 1)) (u, d)) * x p * c ((Fin.appendEquiv (ne 0) (ne 1)) (u, d)) = x p * (δ 0 (p / ns 1) u * (δ 1 (p % ns 1) d * c (Fin.append u d)))
  simp only [e, ← mul_sum, δ_dual F one_lt_two (split_lt hp).2 (b _), mul_left_comm (δ _ _ _) ((ne 1).factorial : ℝ),
    δ_dual F two_pos (split_lt hp).1 (a _), TT]
  --> ⊢ x p * (↑(ne 1).factorial * (↑(ne 0).factorial * c (Fin.append (T 0 (p / ns 1)) (T 1 (p % ns 1))))) = … * (x p * c (Fin.append (T 0 (p / ns 1)) (T 1 (p % ns 1))))
  ring

lemma BB_TT {p q} (hp : p ∈ range dim) (hq : q ∈ range dim) : BB q (TT p) = if p = q then 1 else 0 := by
  rw [BB, TT, lft_app, rgt_app, δ_T F two_pos (split_lt hp).1 (split_lt hq).1, δ_T F one_lt_two (split_lt hp).2 (split_lt hq).2,
    ite_zero_mul_ite_zero, one_mul]
  --> ⊢ (if p / ns 1 = q / ns 1 ∧ p % ns 1 = q % ns 1 then 1 else 0) = if p = q then 1 else 0
  simp only [Nat.ext_div_mod_iff (ns 1) p q]

lemma cc_TT (x) {p} (hp : p ∈ range dim) : cc x (TT p) = x p := by
  rw [cc, sum_congr rfl fun q hq => by rw [BB_TT F hp hq]]; /-> ⊢ ∑ q ∈ range dim, (if p = q then 1 else 0) * x q = x p -/ simp [mem_range.1 hp]

lemma Rep_TT (x) {p} (hp : p ∈ range dim) : Rep (cc x) (TT p) = shift * x p - ∑ q ∈ range dim, A p q * x q := by
  have lin : Rep (cc x) (TT p) = ∑ q ∈ range dim, Rep (BB q) (TT p) * x q := by
    exact Rep_sum _ _ _ _
  rw [lin]
  --> ⊢ ∑ q ∈ range dim, Rep (BB q) (TT p) * x q = shift * x p - ∑ q ∈ range dim, A p q * x q
  simp only [A, sub_mul, sum_sub_distrib, ite_mul, zero_mul, sum_ite_eq, hp, if_true, sub_sub_cancel]
  --> ⊢ … = ∑ x_1 ∈ range dim, ham (p / ns 1) (p % ns 1) (x_1 / ns 1) (x_1 % ns 1) * x x_1
  refine sum_congr rfl fun q hq => congrArg (· * x q) ?_
  --> q : ℕ;  hq : q ∈ range dim  ⊢ Rep (BB q) (TT p) = ham (p / ns 1) (p % ns 1) (q / ns 1) (q % ns 1)
  clear lin
  obtain ⟨hI, hK⟩ := split_lt hp
  --> hI : p / ns 1 < ns 0;  hK : p % ns 1 < ns 1
  obtain ⟨hJ, hL⟩ := split_lt hq
  --> hJ : q / ns 1 < ns 0;  hL : q % ns 1 < ns 1
  unfold BB TT
  --> ⊢ Rep (fun t => δ 0 (q / ns 1) (lft t) * δ 1 (q % ns 1) (rgt t)) (Fin.append (T 0 (p / ns 1)) (T 1 (p % ns 1))) = …
  generalize p / ns 1 = I, p % ns 1 = K, q / ns 1 = J, q % ns 1 = L at *
  --> I K J L : ℕ;  hI : I < ns 0;  hK : K < ns 1;  hJ : J < ns 0;  hL : L < ns 1
  --> ⊢ Rep (fun t => δ 0 J (lft t) * δ 1 L (rgt t)) (Fin.append (T 0 I) (T 1 K)) = ham I K J L
  rw [Rep_mul, ← same_eq F two_pos hI, ← same_eq F one_lt_two hK, δ_T F two_pos hI hJ, δ_T F one_lt_two hK hL, ham,
    mul_boole, boole_mul, add_right_inj]
  --> ⊢ ∑ i, ∑ a, (∑ j, ∑ b, gg ↑(T 1 K i) ↑a ↑(T 0 I j) ↑b * δ 0 J (update (T 0 I) j b)) * δ 1 L (update (T 1 K) i a) = if con 0 I J = 0 ∨ con 1 K L = 0 then 0 else ∑ i ∈ range (ne 1), ∑ a ∈ range 14, half I J (st 1 K i) a * one 1 K L i a
  have z {s I J} (h : con s I J = 0) : ∀ i ∈ range (ne s), ∀ a ∈ range 14, one s I J i a = 0 := by
    simpa only [con, sum_eq_zero_iff, ite_eq_left_iff, one_ne_zero, imp_false, not_not] using h
  rw [ite_eq_right_iff.2]
  --> ⊢ ∑ i, ∑ a, (∑ j, ∑ b, gg ↑(T 1 K i) ↑a ↑(T 0 I j) ↑b * δ 0 J (update (T 0 I) j b)) * δ 1 L (update (T 1 K) i a) = ∑ i ∈ range (ne 1), ∑ a ∈ range 14, half I J (st 1 K i) a * one 1 K L i a
  · simp only [half, sum_range, one_eq F two_pos hI, one_eq F one_lt_two hK, T_val F two_pos hI, T_val F one_lt_two hK]
  --> ⊢ con 0 I J = 0 ∨ con 1 K L = 0 → 0 = ∑ i ∈ range (ne 1), ∑ a ∈ range 14, half I J (st 1 K i) a * one 1 K L i a
  · refine fun h => (sum_eq_zero fun i hi => sum_eq_zero fun a ha => ?_).symm
    --> h : con 0 I J = 0 ∨ con 1 K L = 0;  i : ℕ;  hi : i ∈ range (ne 1);  a : ℕ;  ha : a ∈ range 14
    --> ⊢ half I J (st 1 K i) a * one 1 K L i a = 0
    rcases h with h | h
    --> h : con 0 I J = 0
    · exact mul_eq_zero_of_left (sum_eq_zero fun i hi => sum_eq_zero fun a ha => mul_eq_zero_of_right _ (z h i hi a ha)) _
    --> h : con 1 K L = 0
    · rw [z h i hi a ha, mul_zero]

end Ion
end

/-! The largest eigenvalue of the matrix `A` is the positive root of the secular equation. -/
noncomputable section
namespace Ion
open Finset Numerics

open Matrix in
lemma top_eigen {n : ℕ} (K : Matrix (Fin n) (Fin n) ℝ) (w : Fin n → ℝ) (hn : 0 < n) (hw : ∀ p, 0 < w p) (sy : K.IsHermitian) :
    ∃ (t : ℝ) (x : Fin n → ℝ), 0 < x ⬝ᵥ diagonal w *ᵥ x ∧ K *ᵥ x = t • diagonal w *ᵥ x ∧
      ∀ y, y ⬝ᵥ K *ᵥ y ≤ t * y ⬝ᵥ diagonal w *ᵥ y := by
  have : NeZero n := ⟨hn.ne'⟩
  have p {x : Fin n → ℝ} (h : x ≠ 0) : 0 < x ⬝ᵥ diagonal w *ᵥ x := (PosDef.diagonal hw).dotProduct_mulVec_pos h
  have z {x : Fin n → ℝ} (h : x ∈ Metric.sphere 0 1) : x ≠ 0 := by rintro rfl; /-> h : 0 ∈ Metric.sphere 0 1  ⊢ False -/ simp at h
  obtain ⟨x, m, h⟩ := (isCompact_sphere (0 : Fin n → ℝ) 1).exists_isMaxOn (NormedSpace.sphere_nonempty.2 zero_le_one)
    (f := fun x => x ⬝ᵥ K *ᵥ x / x ⬝ᵥ diagonal w *ᵥ x) (.div (by fun_prop) (by fun_prop) fun x h => (p (z h)).ne')
  --> x : Fin n → ℝ;  m : x ∈ Metric.sphere 0 1
  --> h : IsMaxOn (fun x => x ⬝ᵥ K *ᵥ x / x ⬝ᵥ diagonal w *ᵥ x) (Metric.sphere 0 1) x
  rw [isMaxOn_iff] at h
  --> h : ∀ x_1 ∈ Metric.sphere 0 1, x_1 ⬝ᵥ K *ᵥ x_1 / x_1 ⬝ᵥ diagonal w *ᵥ x_1 ≤ x ⬝ᵥ K *ᵥ x / x ⬝ᵥ diagonal w *ᵥ x
  have e := div_mul_cancel₀ (x ⬝ᵥ K *ᵥ x) (p (z m)).ne'
  --> e : x ⬝ᵥ K *ᵥ x / x ⬝ᵥ diagonal w *ᵥ x * x ⬝ᵥ diagonal w *ᵥ x = x ⬝ᵥ K *ᵥ x
  generalize x ⬝ᵥ K *ᵥ x / x ⬝ᵥ diagonal w *ᵥ x = t at h e
  --> t : ℝ;  h : ∀ x ∈ Metric.sphere 0 1, x ⬝ᵥ K *ᵥ x / x ⬝ᵥ diagonal w *ᵥ x ≤ t
  --> e : t * x ⬝ᵥ diagonal w *ᵥ x = x ⬝ᵥ K *ᵥ x
  have b (y) : y ⬝ᵥ K *ᵥ y ≤ t * y ⬝ᵥ diagonal w *ᵥ y := by
    by_cases hy : y = 0
    --> hy : y = 0
    · simp [hy]
    --> hy : ¬y = 0
    have := h (‖y‖⁻¹ • y) (by simp [norm_smul, hy])
    --> this : ‖y‖⁻¹ • y ⬝ᵥ K *ᵥ ‖y‖⁻¹ • y / ‖y‖⁻¹ • y ⬝ᵥ diagonal w *ᵥ ‖y‖⁻¹ • y ≤ t
    rw [← div_le_iff₀ (p hy)]
    --> ⊢ y ⬝ᵥ K *ᵥ y / y ⬝ᵥ diagonal w *ᵥ y ≤ t
    simpa [mulVec_smul, mul_div_mul_left, hy] using this
  have q : (t • diagonal w - K).PosSemidef := .of_dotProduct_mulVec_nonneg
    (by rw [← diagonal_smul]; exact (isHermitian_diagonal _).sub sy) fun y => by simpa [sub_mulVec, smul_mulVec] using b y
  have := (q.dotProduct_mulVec_zero_iff x).1 (by simp [sub_mulVec, smul_mulVec, e])
  --> this : (t • diagonal w - K) *ᵥ x = 0
  exact ⟨t, x, p (z m), by rw [sub_mulVec, smul_mulVec, sub_eq_zero] at this; exact this.symm, b⟩

lemma dominant (s : Finset ℕ) (R : ℕ → ℕ → ℝ) (sy : ∀ p ∈ s, ∀ q ∈ s, R p q = R q p)
    (h : ∀ p ∈ s, ∑ q ∈ s, |R p q| ≤ 2 * R p p) (x : ℕ → ℝ) : 0 ≤ ∑ p ∈ s, ∑ q ∈ s, x p * x q * R p q := by
  have a (p) (hp : p ∈ s) : 0 ≤ ∑ q ∈ s, (2 * (x p * x q * R p q) + |R p q| * x q ^ 2 - |R q p| * x p ^ 2) := by
    have := single_le_sum (f := fun q => 2 * (x p * x q * R p q) + |R p q| * x q ^ 2 + |R p q| * x p ^ 2) (fun q _ => by
      --> q : ℕ;  x✝ : q ∈ s  ⊢ 0 ≤ 2 * (x p * x q * R p q) + |R p q| * x q ^ 2 + |R p q| * x p ^ 2
      rcases abs_cases (R p q) with ⟨e, l⟩ | ⟨e, l⟩ <;> rw [e] <;>
        nlinarith [sq_nonneg (x p + x q), sq_nonneg (x p - x q)]) hp
    --> this : 2 * (x p * x p * R p p) + |R p p| * x p ^ 2 + |R p p| * x p ^ 2 ≤ ∑ x_1 ∈ s, (2 * (x p * x x_1 * R p x_1) + |R p x_1| * x x_1 ^ 2 + |R p x_1| * x p ^ 2)
    rw [sum_congr rfl fun q hq => by rw [sy q hq p hp], sum_sub_distrib, ← sum_mul]
    --> ⊢ 0 ≤ ∑ x_1 ∈ s, (2 * (x p * x x_1 * R p x_1) + |R p x_1| * x x_1 ^ 2) - (∑ i ∈ s, |R p i|) * x p ^ 2
    rw [sum_add_distrib, ← sum_mul] at this
    --> this : … ≤ ∑ x_1 ∈ s, (2 * (x p * x x_1 * R p x_1) + |R p x_1| * x x_1 ^ 2) + (∑ i ∈ s, |R p i|) * x p ^ 2
    nlinarith [h p hp, sq_nonneg (x p), le_abs_self (R p p)]
  have := sum_nonneg a
  --> this : 0 ≤ ∑ i ∈ s, ∑ q ∈ s, (2 * (x i * x q * R i q) + |R i q| * x q ^ 2 - |R q i| * x i ^ 2)
  simp only [sum_sub_distrib, sum_add_distrib, ← mul_sum] at this
  --> this : 0 ≤ 2 * ∑ i ∈ s, ∑ i_1 ∈ s, x i * x i_1 * R i i_1 + ∑ x_1 ∈ s, ∑ x_2 ∈ s, |R x_1 x_2| * x x_2 ^ 2 - ∑ x_1 ∈ s, ∑ x_2 ∈ s, |R x_2 x_1| * x x_1 ^ 2
  rw [sum_comm (f := fun p q => |R p q| * x q ^ 2)] at this
  --> this : 0 ≤ … + ∑ y ∈ s, ∑ x_1 ∈ s, |R x_1 y| * x y ^ 2 - …
  linarith

lemma gram_eq (p q) : gram p q = ∑ k ∈ range cols, if blk p = blk q then (fac p k - off : ℝ) * (fac q k - off) else 0 := by
  unfold gram tot; split_ifs
  --> h✝ : blk p = blk q
  --> ⊢ ↑(∑ k ∈ range cols, fac p k * fac q k + cols * off * off) - ↑(off * (∑ k ∈ range cols, fac p k + ∑ k ∈ range cols, fac q k)) = ∑ x ∈ range cols, (↑(fac p x) - ↑off) * (↑(fac q x) - ↑off)
  · simp [sub_mul, mul_sub, ← sum_mul, ← mul_sum]; /-> ⊢ ∑ x ∈ range cols, ↑(fac p x) * ↑(fac q x) + ↑cols * ↑off * ↑off - ↑off * (∑ x ∈ range cols, ↑(fac p x) + ∑ x ∈ range cols, ↑(fac q x)) = ∑ x ∈ range cols, ↑(fac p x) * ↑(fac q x) - ↑off * ∑ i ∈ range cols, ↑(fac q i) - ((∑ i ∈ range cols, ↑(fac p i)) * ↑off - ↑cols * (↑off * ↑off)) -/ ring
  --> h✝ : ¬blk p = blk q  ⊢ 0 = ∑ x ∈ range cols, 0
  · simp

lemma gram_pos (s : Finset ℕ) (x : ℕ → ℝ) : 0 ≤ ∑ p ∈ s, ∑ q ∈ s, x p * x q * gram p q := by
  simp only [gram_eq, mul_sum]
  --> ⊢ 0 ≤ ∑ x_1 ∈ s, ∑ x_2 ∈ s, ∑ i ∈ range cols, x x_1 * x x_2 * if blk x_1 = blk x_2 then (↑(fac x_1 i) - ↑off) * (↑(fac x_2 i) - ↑off) else 0
  rw [sum_comm_cycle]
  --> ⊢ 0 ≤ ∑ z ∈ range cols, ∑ x_1 ∈ s, ∑ y ∈ s, x x_1 * x y * if blk x_1 = blk y then (↑(fac x_1 z) - ↑off) * (↑(fac y z) - ↑off) else 0
  refine sum_nonneg fun k _ => ?_
  --> k : ℕ;  x✝ : k ∈ range cols
  --> ⊢ 0 ≤ ∑ x_1 ∈ s, ∑ y ∈ s, x x_1 * x y * if blk x_1 = blk y then (↑(fac x_1 k) - ↑off) * (↑(fac y k) - ↑off) else 0
  rw [← sum_fiberwise_of_maps_to fun p h => mem_image_of_mem blk h]
  --> ⊢ 0 ≤ ∑ j ∈ image blk s, ∑ i ∈ s with blk i = j, ∑ y ∈ s, x i * x y * if blk i = blk y then (↑(fac i k) - ↑off) * (↑(fac y k) - ↑off) else 0
  refine sum_nonneg fun b _ => (mul_self_nonneg (∑ p ∈ s with blk p = b, x p * (fac p k - off))).trans_eq ?_
  --> b : ℕ;  x✝ : b ∈ image blk s
  --> ⊢ (∑ p ∈ s with blk p = b, x p * (↑(fac p k) - ↑off)) * ∑ p ∈ s with blk p = b, x p * (↑(fac p k) - ↑off) = ∑ i ∈ s with blk i = b, …
  rw [sum_mul_sum]; refine sum_congr rfl fun p h => ?_
  --> p : ℕ;  h : p ∈ {i ∈ s | blk i = b}
  --> ⊢ ∑ j ∈ s with blk j = b, x p * (↑(fac p k) - ↑off) * (x j * (↑(fac j k) - ↑off)) = ∑ y ∈ s, x p * x y * if blk p = blk y then (↑(fac p k) - ↑off) * (↑(fac y k) - ↑off) else 0
  rw [sum_filter, (mem_filter.1 h).2]; refine sum_congr rfl fun q _ => ?_
  --> q : ℕ;  x✝ : q ∈ s
  --> ⊢ (if blk q = b then x p * (↑(fac p k) - ↑off) * (x q * (↑(fac q k) - ↑off)) else 0) = x p * x q * if b = blk q then (↑(fac p k) - ↑off) * (↑(fac q k) - ↑off) else 0
  simp only [eq_comm (a := b)]; /-> ⊢ … = x p * x q * if blk q = b then … else 0 -/ split_ifs <;> ring

lemma A_symm (F : Facts) {p q} (hp : p < dim) (hq : q < dim) : w p * A p q = w q * A q p := by
  rcases F.2.2.2.1 p hp q hq with h | h
  --> h : A p q = 0
  · rcases F.2.2.2.1 q hq p hp with k | k
    --> k : A q p = 0
    exacts [by simp [h, k], k.2.symm]
  --> h : ∑ k ∈ range (nn p), kd (nb p k) q = 1 ∧ w p * A p q = w q * A q p
  · exact h.2

/-- `A` is negative orthogonally to the listed vectors. -/
lemma A_neg (F : Facts) (x : ℕ → ℝ) (z : ∀ j ∈ range nv, ∑ p ∈ range dim, w p * x p * kry j 0 p = 0) :
    ∑ p ∈ range dim, w p * x p * ∑ q ∈ range dim, A p q * x q ≤ 0 := by
  have f5 := F.2.2.2.2.2.2.2.1
  --> f5 : ∀ p < dim, 0 < sc p ∧ ∑ q ∈ range dim, |res p q| ≤ 2 * res p p
  let m (j) := ∑ p ∈ range dim, w p * x p * kry j 0 p
  have s0 {p} (h : p ∈ range dim) := (f5 p (mem_range.1 h)).1
  --> s0 : ∀ {p : ℕ}, p ∈ range dim → 0 < sc p
  have a := dominant (range dim) res (fun p hp q hq => by
    --> p : ℕ;  hp : p ∈ range dim;  q : ℕ;  hq : q ∈ range dim  ⊢ res p q = res q p
    have := A_symm F (mem_range.1 hp) (mem_range.1 hq)
    --> this : w p * A p q = w q * A q p
    simp only [res, sw, gram_eq, mul_comm (yy p _), mul_comm (fac p _ - off : ℝ), eq_comm (a := blk p)]
    --> ⊢ (∑ x ∈ range nv, yy q x * yy p x - sc p * w p * A p q * sc q - ∑ x ∈ range cols, if blk q = blk p then (↑(fac q x) - ↑off) * (↑(fac p x) - ↑off) else 0) = ∑ j ∈ range nv, yy q j * yy p j - sc q * w q * A q p * sc p - ∑ k ∈ range cols, if blk q = blk p then (↑(fac q k) - ↑off) * (↑(fac p k) - ↑off) else 0
    linear_combination -sc p * sc q * this) (fun p h => (f5 p (mem_range.1 h)).2) fun p => x p / sc p
  --> a : 0 ≤ ∑ p ∈ range dim, ∑ q ∈ range dim, x p / sc p * (x q / sc q) * res p q
  have b := gram_pos (range dim) fun p => x p / sc p
  --> b : 0 ≤ ∑ p ∈ range dim, ∑ q ∈ range dim, x p / sc p * (x q / sc q) * gram p q
  have c : ∑ j ∈ range nv, lift j ^ 2 * (m j * m j) = 0 := sum_eq_zero fun j h => by simp [m, z j h]
  refine le_of_le_of_eq (sub_nonneg.1 ((add_nonneg a b).trans_eq ?_)) c
  --> ⊢ ∑ p ∈ range dim, ∑ q ∈ range dim, x p / sc p * (x q / sc q) * res p q + ∑ p ∈ range dim, ∑ q ∈ range dim, x p / sc p * (x q / sc q) * gram p q = ∑ j ∈ range nv, lift j ^ 2 * (m j * m j) - …
  simp only [m, sum_mul_sum]
  --> ⊢ … = ∑ x_1 ∈ range nv, lift x_1 ^ 2 * ∑ i ∈ range dim, ∑ j ∈ range dim, w i * x i * kry x_1 0 i * (w j * x j * kry x_1 0 j) - …
  simp only [mul_sum]
  --> ⊢ … = ∑ x_1 ∈ range nv, ∑ x_2 ∈ range dim, ∑ i ∈ range dim, lift x_1 ^ 2 * (w x_2 * x x_2 * kry x_1 0 x_2 * (w i * x i * kry x_1 0 i)) - ∑ x_1 ∈ range dim, ∑ i ∈ range dim, w x_1 * x x_1 * (A x_1 i * x i)
  rw [← sum_comm_cycle (u := range nv)]
  --> ⊢ … = ∑ x_1 ∈ range dim, ∑ y ∈ range dim, ∑ z ∈ range nv, lift z ^ 2 * (w x_1 * x x_1 * kry z 0 x_1 * (w y * x y * kry z 0 y)) - …
  simp only [← sum_add_distrib, ← sum_sub_distrib]
  --> ⊢ ∑ x_1 ∈ range dim, ∑ x_2 ∈ range dim, (x x_1 / sc x_1 * (x x_2 / sc x_2) * res x_1 x_2 + x x_1 / sc x_1 * (x x_2 / sc x_2) * gram x_1 x_2) = ∑ x_1 ∈ range dim, ∑ x_2 ∈ range dim, (∑ z ∈ range nv, lift z ^ 2 * (w x_1 * x x_1 * kry z 0 x_1 * (w x_2 * x x_2 * kry z 0 x_2)) - w x_1 * x x_1 * (A x_1 x_2 * x x_2))
  refine sum_congr rfl fun p hp => sum_congr rfl fun q hq => ?_
  --> p : ℕ;  hp : p ∈ range dim;  q : ℕ;  hq : q ∈ range dim
  --> ⊢ x p / sc p * (x q / sc q) * res p q + x p / sc p * (x q / sc q) * gram p q = ∑ z ∈ range nv, lift z ^ 2 * (w p * x p * kry z 0 p * (w q * x q * kry z 0 q)) - w p * x p * (A p q * x q)
  have := s0 hp; have := s0 hq
  --> this✝ : 0 < sc p;  this : 0 < sc q
  rw [← mul_add, res, sub_add_cancel, mul_sub, mul_sum]
  --> ⊢ ∑ i ∈ range nv, x p / sc p * (x q / sc q) * (yy p i * yy q i) - x p / sc p * (x q / sc q) * (sw p * A p q * sc q) = …
  simp only [yy, sw]
  --> ⊢ ∑ i ∈ range nv, x p / sc p * (x q / sc q) * (lift i * (sc p * w p) * kry i 0 p * (lift i * (sc q * w q) * kry i 0 q)) - x p / sc p * (x q / sc q) * (sc p * w p * A p q * sc q) = …
  refine congrArg₂ (· - ·) ?_ ?_
  --> ⊢ ∑ i ∈ range nv, x p / sc p * (x q / sc q) * (lift i * (sc p * w p) * kry i 0 p * (lift i * (sc q * w q) * kry i 0 q)) = ∑ z ∈ range nv, lift z ^ 2 * (w p * x p * kry z 0 p * (w q * x q * kry z 0 q))
  · exact sum_congr rfl fun j _ => by field_simp
  --> ⊢ x p / sc p * (x q / sc q) * (sc p * w p * A p q * sc q) = w p * x p * (A p q * x q)
  · field_simp

lemma chunks (f : ℕ → ℝ) (m k : ℕ) {n : ℕ} (h : n ≤ m * k) :
    ∑ a ∈ range k, ∑ c ∈ range (min m (n - m * a)), f (m * a + c) = ∑ i ∈ range n, f i := by
  conv_rhs => rw [← min_eq_left h]
  --> ⊢ ∑ a ∈ range k, ∑ c ∈ range (min m (n - m * a)), f (m * a + c) = ∑ i ∈ range (min n (m * k)), f i
  clear h
  induction k with
  --> ⊢ ∑ a ∈ range 0, ∑ c ∈ range (min m (n - m * a)), f (m * a + c) = ∑ i ∈ range (min n (m * 0)), f i
  | zero => simp
  | succ k ih =>
    --> ih : ∑ a ∈ range k, ∑ c ∈ range (min m (n - m * a)), f (m * a + c) = ∑ i ∈ range (min n (m * k)), f i
    --> ⊢ ∑ a ∈ range (k + 1), ∑ c ∈ range (min m (n - m * a)), f (m * a + c) = ∑ i ∈ range (min n (m * (k + 1))), f i
    rw [sum_range_succ, ih, show min n (m * (k + 1)) = min n (m * k) + min m (n - m * k) by rw [mul_add]; omega, sum_range_add]
    --> ⊢ ∑ i ∈ range (min n (m * k)), f i + ∑ c ∈ range (min m (n - m * k)), f (m * k + c) = ∑ x ∈ range (min n (m * k)), f x + ∑ x ∈ range (min m (n - m * k)), f (min n (m * k) + x)
    exact congrArg _ (sum_congr rfl fun c h => congrArg f (by rw [mem_range] at h; /-> c : ℕ;  h : c < min m (n - m * k)  ⊢ m * k + c = min n (m * k) + c -/ omega))

theorem eigen (F : Facts) (hv : nv ≠ 0) (hw : ∀ p < dim, 0 < w p) :
    ∃ t, 0 < t ∧ ∑ k ∈ range degree, coef k * t ^ (k + 1) = target ∧
    (∀ x : ℕ → ℝ, ∑ p ∈ range dim, w p * x p * ∑ q ∈ range dim, A p q * x q ≤ t * ∑ p ∈ range dim, w p * x p * x p) ∧
    ∃ x : ℕ → ℝ, 0 < ∑ p ∈ range dim, w p * x p * x p ∧
      ∑ p ∈ range dim, w p * x p * ∑ q ∈ range dim, A p q * x q = t * ∑ p ∈ range dim, w p * x p * x p := by
  have sy := @A_symm F
  --> sy : ∀ {p q : ℕ}, p < dim → q < dim → w p * A p q = w q * A q p
  obtain ⟨-, -, -, f1, f2, f3, f4, -⟩ := id F
  --> f1 : ∀ p < dim, ∀ q < dim, A p q = 0 ∨ ∑ k ∈ range (nn p), kd (nb p k) q = 1 ∧ w p * A p q = w q * A q p
  --> f2 : ∀ p < dim, nn p ≤ 343 ∧ ∀ k < nn p, nb p k < dim
  --> f3 : ∀ p < dim, ∀ j < nv, ∑ k ∈ range degree, coef k * kry j (k + 1) p = target * kry j 0 p
  --> f4 : nv = 0 ∨ 0 < ∑ p ∈ range dim, w p * kry 0 0 p * kry 0 1 p
  replace f4 := f4.resolve_left hv
  --> f4 : 0 < ∑ p ∈ range dim, w p * kry 0 0 p * kry 0 1 p
  have kr (j d) {p} (hp : p ∈ range dim) : kry j (d + 1) p = ∑ q ∈ range dim, A p q * kry j d q := by
    rw [mem_range] at hp
    --> hp : p < dim
    rw [kry, if_neg d.add_one_ne_zero, Nat.add_sub_cancel]
    --> ⊢ ∑ a ∈ range 7, ∑ b ∈ range 7, ∑ c ∈ range (min 7 (min 49 (nn p - 49 * a) - 7 * b)), As p (49 * a + (7 * b + c)) * kry j d (nb p (49 * a + (7 * b + c))) = ∑ q ∈ range dim, A p q * kry j d q
    have e := chunks (fun k => As p k * kry j d (nb p k)) 49 7 (f2 p hp).1
    --> e : ∑ a ∈ range 7, ∑ c ∈ range (min 49 (nn p - 49 * a)), As p (49 * a + c) * kry j d (nb p (49 * a + c)) = ∑ i ∈ range (nn p), As p i * kry j d (nb p i)
    simp only [← fun f (x : ℕ) => chunks f 7 7 (min_le_left 49 x)] at e
    --> e : ∑ x ∈ range 7, ∑ a ∈ range 7, ∑ c ∈ range (min 7 (min 49 (nn p - 49 * x) - 7 * a)), As p (49 * x + (7 * a + c)) * kry j d (nb p (49 * x + (7 * a + c))) = …
    rw [e]
    --> ⊢ ∑ i ∈ range (nn p), As p i * kry j d (nb p i) = ∑ q ∈ range dim, A p q * kry j d q
    simp only [As]
    --> ⊢ ∑ i ∈ range (nn p), A p (nb p i) * kry j d (nb p i) = ∑ q ∈ range dim, A p q * kry j d q
    rw [← sum_fiberwise_of_maps_to' (fun k h => mem_range.2 ((f2 p hp).2 k (mem_range.1 h))) fun q => A p q * kry j d q]
    --> ⊢ ∑ j_1 ∈ range dim, ∑ i ∈ range (nn p) with nb p i = j_1, A p j_1 * kry j d j_1 = ∑ q ∈ range dim, A p q * kry j d q
    refine sum_congr rfl fun q hq => ?_
    --> q : ℕ;  hq : q ∈ range dim
    --> ⊢ ∑ i ∈ range (nn p) with nb p i = q, A p q * kry j d q = A p q * kry j d q
    rcases f1 p hp q (mem_range.1 hq) with h | ⟨h, -⟩
    --> h : A p q = 0
    · simp [h]
    --> h : ∑ k ∈ range (nn p), kd (nb p k) q = 1
    · rw [sum_const, card_filter]; simp only [kd] at h; /-> h : (∑ k ∈ range (nn p), if nb p k = q then 1 else 0) = 1  ⊢ (∑ i ∈ range (nn p), if nb p i = q then 1 else 0) • (A p q * kry j d q) = A p q * kry j d q -/ rw [h, one_smul]
  obtain ⟨t, x, x0, ei, le⟩ := top_eigen (n := dim) (.of fun p q => w p * A p q) (w ·)
    (Nat.pos_of_ne_zero fun h => by simp [h] at f4) (fun p => hw p p.2) (by ext p q; /-> p q : Fin dim  ⊢ (Matrix.of fun p q => w ↑p * A ↑p ↑q).conjTranspose p q = Matrix.of (fun p q => w ↑p * A ↑p ↑q) p q -/ exact sy q.2 p.2)
  --> t : ℝ;  x : Fin dim → ℝ;  x0 : 0 < x ⬝ᵥ (Matrix.diagonal fun x => w ↑x).mulVec x
  --> ei : (Matrix.of fun p q => w ↑p * A ↑p ↑q).mulVec x = t • (Matrix.diagonal fun x => w ↑x).mulVec x
  --> le : ∀ (y : Fin dim → ℝ), y ⬝ᵥ (Matrix.of fun p q => w ↑p * A ↑p ↑q).mulVec y ≤ t * y ⬝ᵥ (Matrix.diagonal fun x => w ↑x).mulVec y
  obtain ⟨x, rfl⟩ := Fin.val_injective.surjective_comp_right x
  --> x : ℕ → ℝ
  --> x0 : 0 < (fun g => g ∘ Fin.val) x ⬝ᵥ (Matrix.diagonal fun x => w ↑x).mulVec ((fun g => g ∘ Fin.val) x)
  --> ei : … ((fun g => g ∘ Fin.val) x) = t • … ((fun g => g ∘ Fin.val) x)
  replace le (y : ℕ → ℝ) : ∑ p ∈ range dim, w p * y p * ∑ q ∈ range dim, A p q * y q ≤ t * ∑ p ∈ range dim, w p * y p * y p := by
    have := le (y ·)
    --> this : ((fun x => y ↑x) ⬝ᵥ (Matrix.of fun p q => w ↑p * A ↑p ↑q).mulVec fun x => y ↑x) ≤ t * (fun x => y ↑x) ⬝ᵥ (Matrix.diagonal fun x => w ↑x).mulVec fun x => y ↑x
    simp only [dotProduct, Matrix.mulVec_diagonal] at this
    --> this : ∑ x, y ↑x * (Matrix.of fun p q => w ↑p * A ↑p ↑q).mulVec (fun x => y ↑x) x ≤ t * ∑ x, y ↑x * (w ↑x * y ↑x)
    simpa [sum_range, Matrix.mulVec, dotProduct, mul_sum, mul_assoc, mul_left_comm] using this
  replace x0 : 0 < ∑ p ∈ range dim, w p * x p * x p := by
    simpa [sum_range, dotProduct, Matrix.mulVec_diagonal, mul_comm] using x0
  replace ei (y : ℕ → ℝ) : ∑ p ∈ range dim, w p * x p * ∑ q ∈ range dim, A p q * y q = t * ∑ p ∈ range dim, w p * x p * y p := by
    simp only [sum_range, mul_sum]
    --> ⊢ ∑ i, ∑ i_1, w ↑i * x ↑i * (A ↑i ↑i_1 * y ↑i_1) = ∑ i, t * (w ↑i * x ↑i * y ↑i)
    rw [sum_comm]; refine sum_congr rfl fun q _ => ?_
    --> q : Fin dim;  x✝ : q ∈ univ  ⊢ ∑ x_1, w ↑x_1 * x ↑x_1 * (A ↑x_1 ↑q * y ↑q) = t * (w ↑q * x ↑q * y ↑q)
    have := congrFun ei q
    --> this : (Matrix.of fun p q => w ↑p * A ↑p ↑q).mulVec ((fun g => g ∘ Fin.val) x) q = (t • (Matrix.diagonal fun x => w ↑x).mulVec ((fun g => g ∘ Fin.val) x)) q
    simp only [Pi.smul_apply, Matrix.mulVec_diagonal, smul_eq_mul, Function.comp] at this
    --> this : (Matrix.of fun p q => w ↑p * A ↑p ↑q).mulVec (x ∘ Fin.val) q = t * (w ↑q * x ↑q)
    rw [← mul_assoc, ← this, Matrix.mulVec, dotProduct, sum_mul]
    --> ⊢ … = ∑ i, Matrix.of (fun p q => w ↑p * A ↑p ↑q) q i * (x ∘ Fin.val) i * y ↑q
    exact sum_congr rfl fun p _ => by simp only [Matrix.of_apply, sy q.2 p.2, Function.comp]; /-> p : Fin dim;  x✝ : p ∈ univ  ⊢ w ↑p * x ↑p * (A ↑p ↑q * y ↑q) = w ↑p * A ↑p ↑q * x ↑p * y ↑q -/ ring
  have t0 : 0 < t := by
    rw [sum_congr rfl fun p h => by rw [kr 0 0 h]] at f4
    --> f4 : 0 < ∑ p ∈ range dim, w p * kry 0 0 p * ∑ q ∈ range dim, A p q * kry 0 0 q
    refine pos_of_mul_pos_left (f4.trans_le (le _)) (sum_nonneg fun p h => ?_)
    --> p : ℕ;  h : p ∈ range dim  ⊢ 0 ≤ w p * kry 0 0 p * kry 0 0 p
    rw [mul_assoc]; /-> ⊢ 0 ≤ w p * (kry 0 0 p * kry 0 0 p) -/ exact mul_nonneg (hw p (mem_range.1 h)).le (mul_self_nonneg _)
  refine ⟨t, t0, ?_, le, x, x0, ei x⟩
  --> ⊢ ∑ k ∈ range degree, coef k * t ^ (k + 1) = target
  let m (j d) := ∑ p ∈ range dim, w p * x p * kry j d p
  have pw (j d) : m j d = t ^ d * m j 0 := by
    induction d with
    --> ⊢ m j 0 = t ^ 0 * m j 0
    | zero => simp
    | succ d ih =>
      --> ih : m j d = t ^ d * m j 0  ⊢ m j (d + 1) = t ^ (d + 1) * m j 0
      rw [pow_succ', mul_assoc, ← ih, ← ei]; /-> ⊢ m j (d + 1) = ∑ p ∈ range dim, w p * x p * ∑ q ∈ range dim, A p q * kry j d q -/ exact sum_congr rfl fun p h => by rw [kr j d h]
  obtain ⟨j, hj, z⟩ : ∃ j ∈ range nv, m j 0 ≠ 0 := by
    by_contra! z
    --> z : ∀ j ∈ range nv, m j 0 = 0  ⊢ False
    exact (mul_pos t0 x0).not_ge (ei x ▸ A_neg F x z)
  refine mul_right_cancel₀ z ?_
  --> ⊢ (∑ k ∈ range degree, coef k * t ^ (k + 1)) * m j 0 = target * m j 0
  simp only [sum_mul, mul_assoc, ← pw]
  --> ⊢ ∑ x ∈ range degree, coef x * m j (x + 1) = target * m j 0
  simp only [m, mul_sum]
  --> ⊢ ∑ x_1 ∈ range degree, ∑ i ∈ range dim, coef x_1 * (w i * x i * kry j (x_1 + 1) i) = ∑ i ∈ range dim, target * (w i * x i * kry j 0 i)
  rw [sum_comm]; refine sum_congr rfl fun p h => ?_
  --> p : ℕ;  h : p ∈ range dim
  --> ⊢ ∑ x_1 ∈ range degree, coef x_1 * (w p * x p * kry j (x_1 + 1) p) = target * (w p * x p * kry j 0 p)
  simp only [mul_left_comm _ (w p * x p), ← mul_sum, f3 p (mem_range.1 h) j (mem_range.1 hj)]

end Ion
end

/-! `E₁` is exactly `(shift - t) / (6 unit)`, where `t` is the positive root of the secular equation. -/
noncomputable section
namespace Ion
open MeasureTheory Filter Topology Finset Function Numerics

lemma rep_Psi (F : Facts) {N} (c : Tup N → ℝ) : unit * ∫ x, Vee x * Psi φ c x ^ 2 = ∑ t, c t * (Rep c t * νt t) := by
  have := orth F
  --> this : Orth
  simp only [Psi_V φ_nice, Rep, mul_sum, sum_mul]
  --> ⊢ ∑ x, ∑ x_1, ∑ x_2, ∑ i < x_2, unit * (c x * c x_1 * ((coul (fun y => φ (x i) y * φ (x_1 i) y) fun y => φ (x x_2) y * φ (x_1 x_2) y) * ∏ k ∈ (univ.erase x_2).erase i, ∫ (y : Space), φ (x k) y * φ (x_1 k) y)) = ∑ x, ∑ x_1, ∑ x_2 < x_1, ∑ x_3, ∑ i, c x * (gg ↑(x x_1) ↑x_3 ↑(x x_2) ↑i * c (update (update x x_1 x_3) x_2 i) * νt x)
  refine sum_congr rfl fun t _ => ?_
  --> t : Tup N;  x✝ : t ∈ univ
  --> ⊢ ∑ x, ∑ x_1, ∑ i < x_1, unit * (c t * c x * ((coul (fun y => φ (t i) y * φ (x i) y) fun y => φ (t x_1) y * φ (x x_1) y) * ∏ k ∈ (univ.erase x_1).erase i, ∫ (y : Space), φ (t k) y * φ (x k) y)) = ∑ x, ∑ x_1 < x, ∑ x_2, ∑ i, c t * (gg ↑(t x) ↑x_2 ↑(t x_1) ↑i * c (update (update t x x_2) x_1 i) * νt t)
  rw [sum_comm]; refine sum_congr rfl fun i _ => ?_
  --> i : Fin N;  x✝ : i ∈ univ
  --> ⊢ ∑ x, ∑ i_1 < i, unit * (c t * c x * ((coul (fun y => φ (t i_1) y * φ (x i_1) y) fun y => φ (t i) y * φ (x i) y) * ∏ k ∈ (univ.erase i).erase i_1, …)) = ∑ x < i, ∑ x_1, ∑ i_1, c t * (gg ↑(t i) ↑x_1 ↑(t x) ↑i_1 * c (update (update t i x_1) x i_1) * νt t)
  rw [sum_comm]; refine sum_congr rfl fun j h => ?_
  --> j : Fin N;  h : j ∈ Iio i
  --> ⊢ ∑ x, unit * (c t * c x * ((coul (fun y => φ (t j) y * φ (x j) y) fun y => φ (t i) y * φ (x i) y) * ∏ k ∈ (univ.erase i).erase j, …)) = ∑ x, ∑ i_1, c t * (gg ↑(t i) ↑x ↑(t j) ↑i_1 * c (update (update t i x) j i_1) * νt t)
  have n := (mem_Iio.1 h).ne'
  --> n : i ≠ j
  rw [← Fintype.sum_prod_type']; symm
  --> ⊢ ∑ x, c t * (gg ↑(t i) ↑x.1 ↑(t j) ↑x.2 * c (update (update t i x.1) j x.2) * νt t) = …
  simp only [Orth.eq, prod_ite_zero]
  --> ⊢ … = ∑ x, unit * (c t * c x * (… * if ∀ i_1 ∈ (univ.erase i).erase j, t i_1 = x i_1 then ∏ i ∈ (univ.erase i).erase j, ν (t i) else 0))
  refine Fintype.sum_of_injective (fun p => update (update t i p.1) j p.2) (fun p q e => ?_) _ _ (fun u k => ?_) fun p => ?_
  --> p q : Fin 14 × Fin 14
  --> e : (fun p => update (update t i p.1) j p.2) p = (fun p => update (update t i p.1) j p.2) q  ⊢ p = q
  · exact Prod.ext (by simpa [n] using congrFun e i) (by simpa using congrFun e j)
  --> u : Fin N → Fin 14;  k : u ∉ Set.range fun p => update (update t i p.1) j p.2
  --> ⊢ unit * (c t * c u * ((coul (fun y => φ (t j) y * φ (u j) y) fun y => φ (t i) y * φ (u i) y) * if ∀ i_1 ∈ (univ.erase i).erase j, t i_1 = u i_1 then … else 0)) = 0
  · rw [if_neg fun h => k ⟨(u i, u j), funext fun k => by simp only [update_apply]; grind⟩]; /-> ⊢ unit * (c t * c u * ((coul (fun y => φ (t j) y * φ (u j) y) fun y => φ (t i) y * φ (u i) y) * 0)) = 0 -/ simp
  --> p : Fin 14 × Fin 14
  --> ⊢ c t * (gg ↑(t i) ↑p.1 ↑(t j) ↑p.2 * c (update (update t i p.1) j p.2) * νt t) = unit * (c t * c (update (update t i p.1) j p.2) * ((coul (fun y => φ (t j) y * φ (update (update t i p.1) j p.2 j) y) fun y => φ (t i) y * φ (update (update t i p.1) j p.2 i) y) * if ∀ i_1 ∈ (univ.erase i).erase j, t i_1 = update (update t i p.1) j p.2 i_1 then … else 0))
  · rw [if_pos (by simp +contextual), νt, ← mul_prod_erase _ _ (mem_univ i),
      ← mul_prod_erase _ _ (mem_erase.2 ⟨n.symm, mem_univ j⟩), coul_comm]
    --> ⊢ c t * (… * (ν (t i) * (ν (t j) * ∏ x ∈ (univ.erase i).erase j, ν (t x)))) = unit * (… * ((coul (fun y => …) fun y => φ (t j) y * φ (update (update t i p.1) j p.2 j) y) * …))
    simp only [update_self, update_of_ne n]
    --> ⊢ … = unit * (… * ((coul (fun y => φ (t i) y * φ p.1 y) fun y => φ (t j) y * φ p.2 y) * ∏ x ∈ (univ.erase i).erase j, ν (t x)))
    rw [mul_left_comm unit, ← mul_assoc unit, gg_val F]; /-> ⊢ … = … * (ν (t i) * ν (t j) * gg ↑(t i) ↑p.1 ↑(t j) ↑p.2 * …) -/ ring

lemma unit_pos : 0 < unit := by unfold unit; /-> ⊢ 0 < 122472000000000000 -/ norm_num

lemma weights (F : Facts) : ∃ C, 0 < C ∧ ∀ p ∈ range dim, νt (TT p) = C * w p := by
  refine ⟨(4 * Real.pi / 248832) ^ ne 0 * (4 * Real.pi / 248832) ^ ne 1, by positivity, fun p h => ?_⟩
  --> p : ℕ;  h : p ∈ range dim
  --> ⊢ νt (TT p) = (4 * Real.pi / 248832) ^ ne 0 * (4 * Real.pi / 248832) ^ ne 1 * w p
  have e {s I} (hs : s < 2) (hI : I < ns s) : ∏ i, ν (T s I i) = (4 * Real.pi / 248832) ^ ne s * wt s I := by
    rw [wt, prod_range, ← Fin.prod_const, ← prod_mul_distrib]
    --> ⊢ ∏ i, ν (T s I i) = ∏ x, 4 * Real.pi / 248832 * (248832 * ovl (st s I ↑x) (st s I ↑x) / big ^ 2)
    exact prod_congr rfl fun i _ => by rw [ν, ovl_val, T_val F hs hI]; /-> i : Fin (ne s);  x✝ : i ∈ univ  ⊢ 4 * Real.pi / big ^ 2 * ovl (st s I ↑i) (st s I ↑i) = 4 * Real.pi / 248832 * (248832 * ovl (st s I ↑i) (st s I ↑i) / big ^ 2) -/ ring
  rw [νt, Fin.prod_univ_add]
  --> ⊢ (∏ i, ν (TT p (Fin.castAdd (ne 1) i))) * ∏ i, ν (TT p (Fin.natAdd (ne 0) i)) = …
  simp only [TT, Fin.append_left, Fin.append_right, e two_pos (split_lt h).1, e one_lt_two (split_lt h).2, w]; /-> ⊢ (4 * Real.pi / 248832) ^ ne 0 * wt 0 (p / ns 1) * ((4 * Real.pi / 248832) ^ ne 1 * wt 1 (p % ns 1)) = … * (wt 0 (p / ns 1) * wt 1 (p % ns 1)) -/ ring

lemma at_Z {Z} (h : 0 < Z) (b) : EnergyAtLeast electrons ((electrons + 1) / 2) [(Z, !₂[0, 0, 0])] (E₀ * Z ^ 2 + b * Z) ↔
    Bound NN (ne 0) 6 (6 / Z) (-(52 + 2 * NN) + 6 / Z * (6 * b)) := by
  rw [bound_iff, E₀, show (electrons + 1) / 2 = ne 0 from rfl, show electrons = NN from rfl]
  --> ⊢ Bound NN (ne 0) Z 1 (-(2 + (↑NN - 10) / 18) * Z ^ 2 + b * Z) ↔ …
  refine ⟨fun B => ?_, fun B => ?_⟩
  --> B : Bound NN (ne 0) Z 1 (-(2 + (↑NN - 10) / 18) * Z ^ 2 + b * Z)
  --> ⊢ Bound NN (ne 0) 6 (6 / Z) (-(52 + 2 * ↑NN) + 6 / Z * (6 * b))
  · convert B.scale (s := Z / 6) (by positivity) using 1 <;> field_simp
    --> ⊢ (-((52 + 2 * ↑NN) * Z) + 6 ^ 2 * b) * 18 = 6 ^ 2 * (-(Z * (2 * 18 + (↑NN - 10))) + b * 18)
    ring
  --> B : Bound NN (ne 0) 6 (6 / Z) (-(52 + 2 * ↑NN) + 6 / Z * (6 * b))
  --> ⊢ Bound NN (ne 0) Z 1 (-(2 + (↑NN - 10) / 18) * Z ^ 2 + b * Z)
  · convert B.scale (s := 6 / Z) (by positivity) using 1 <;> field_simp
    --> ⊢ (-((2 * 18 + (↑NN - 10)) * Z) + 18 * b) * 6 ^ 2 = 18 * (-(Z * (52 + 2 * ↑NN)) + b * 6 ^ 2)
    ring

/-- The claim about the continuum is one about the finite matrix `A`. -/
theorem reduce (F : Facts) (t b : ℝ) :
    ((∀ x : ℕ → ℝ, ∑ p ∈ range dim, w p * x p * ∑ q ∈ range dim, A p q * x q ≤ t * ∑ p ∈ range dim, w p * x p * x p) →
      t < shift - 6 * unit * b → Claim b) ∧
    ((∃ x : ℕ → ℝ, 0 < ∑ p ∈ range dim, w p * x p * x p ∧
      ∑ p ∈ range dim, w p * x p * ∑ q ∈ range dim, A p q * x q = t * ∑ p ∈ range dim, w p * x p * x p) →
      Claim b → t ≤ shift - 6 * unit * b) := by
  have := orth F
  --> this : Orth
  have u0 := unit_pos
  --> u0 : 0 < unit
  obtain ⟨C, C0, hC⟩ := weights F
  --> C : ℝ;  C0 : 0 < C;  hC : ∀ p ∈ range dim, νt (TT p) = C * w p
  obtain ⟨K, K0, hK⟩ : ∃ K, 0 < K ∧ ∀ x c, Anti (ne 0) c →
      ∑ t, cc x t * (c t * νt t) = K * ∑ p ∈ range dim, w p * x p * c (TT p) := by
    refine ⟨(ne 0).factorial * (ne 1).factorial * C, by positivity, fun x c h => ?_⟩
    --> x : ℕ → ℝ;  c : (Fin NN → Fin 14) → ℝ;  h : Anti (ne 0) c
    --> ⊢ ∑ t, cc x t * (c t * νt t) = ↑(ne 0).factorial * ↑(ne 1).factorial * C * ∑ p ∈ range dim, w p * x p * c (TT p)
    rw [cc_dual F x (c := fun t => c t * νt t) fun i j n e t => by simp [h i j n e, νt_perm], mul_sum, mul_sum]
    --> ⊢ ∑ i ∈ range dim, … * (x i * (c (TT i) * νt (TT i))) = ∑ i ∈ range dim, ↑(ne 0).factorial * ↑(ne 1).factorial * C * (w i * x i * c (TT i))
    exact sum_congr rfl fun p h => by rw [hC p h]; /-> p : ℕ;  h : p ∈ range dim  ⊢ … * (x p * (c (TT p) * (C * w p))) = … * (w p * x p * c (TT p)) -/ ring
  have S (x) : ∫ y, Psi φ (cc x) y ^ 2 = K * ∑ p ∈ range dim, w p * x p * x p := by
    rw [norm_Psi, hK _ _ (cc_adm F x).1, sum_congr rfl fun p h => by rw [cc_TT F x h]]
  have V (x) : unit * ∫ y, Vee y * Psi φ (cc x) y ^ 2 =
      K * (shift * ∑ p ∈ range dim, w p * x p * x p - ∑ p ∈ range dim, w p * x p * ∑ q ∈ range dim, A p q * x q) := by
    rw [rep_Psi F, hK _ _ (Rep_anti (fun a b c d => ?_) (cc_adm F x).1), mul_sum _ _ shift, ← sum_sub_distrib]
    --> ⊢ K * ∑ p ∈ range dim, w p * x p * Rep (cc x) (TT p) = K * ∑ x_1 ∈ range dim, (shift * (w x_1 * x x_1 * x x_1) - w x_1 * x x_1 * ∑ q ∈ range dim, A x_1 q * x q)
    · congr 1; /-> ⊢ ∑ p ∈ range dim, w p * x p * Rep (cc x) (TT p) = ∑ x_1 ∈ range dim, (shift * (w x_1 * x x_1 * x x_1) - w x_1 * x x_1 * ∑ q ∈ range dim, A x_1 q * x q) -/ exact sum_congr rfl fun p h => by rw [Rep_TT F x h]; /-> p : ℕ;  h : p ∈ range dim  ⊢ w p * x p * (shift * x p - ∑ q ∈ range dim, A p q * x q) = shift * (w p * x p * x p) - w p * x p * ∑ q ∈ range dim, A p q * x q -/ ring
    --> a b c d : Fin 14  ⊢ gg ↑a ↑b ↑c ↑d = gg ↑c ↑d ↑a ↑b
    · refine mul_left_cancel₀ (mul_pos (Orth.pos a) (Orth.pos c)).ne' ?_
      --> ⊢ ν a * ν c * gg ↑a ↑b ↑c ↑d = ν a * ν c * gg ↑c ↑d ↑a ↑b
      rw [← gg_val F, coul_comm, gg_val F, mul_comm (ν a)]
  refine ⟨fun le h => ?_, fun ⟨x, x0, eq⟩ h => ?_⟩
  --> le : ∀ (x : ℕ → ℝ), ∑ p ∈ range dim, w p * x p * ∑ q ∈ range dim, A p q * x q ≤ t * ∑ p ∈ range dim, w p * x p * x p
  --> h : t < shift - 6 * unit * b  ⊢ Claim b
  · have := lower (N := NN) (up := ne 0) (e := (shift - t) / unit) (b := 6 * b) ((lt_div_iff₀ u0).2 (by linarith)) fun c h => by
      --> c : Tup NN → ℝ;  h : Adm (ne 0) c
      --> ⊢ (shift - t) / unit * ∫ (x : Cf NN), Psi φ c x ^ 2 ≤ ∫ (x : Cf NN), Vee x * Psi φ c x ^ 2
      obtain ⟨x, rfl⟩ : ∃ x, c = cc x := ⟨_, adm_cc F h⟩
      --> ⊢ (shift - t) / unit * ∫ (x_1 : Cf NN), Psi φ (cc x) x_1 ^ 2 ≤ ∫ (x_1 : Cf NN), Vee x_1 * Psi φ (cc x) x_1 ^ 2
      rw [div_mul_eq_mul_div, div_le_iff₀' u0, V, S]
      --> ⊢ (shift - t) * (K * ∑ p ∈ range dim, w p * x p * x p) ≤ K * (shift * ∑ p ∈ range dim, w p * x p * x p - ∑ p ∈ range dim, w p * x p * ∑ q ∈ range dim, A p q * x q)
      linarith [mul_le_mul_of_nonneg_left (le x) K0.le]
    --> this : ∀ᶠ (l : ℝ) in 𝓝 0, 0 ≤ l → Bound NN (ne 0) 6 l (-(52 + 2 * ↑NN) + l * (6 * b))
    filter_upwards [(tendsto_id.const_div_atTop 6).eventually this, eventually_gt_atTop 0] with Z h z
    --> Z : ℝ;  h : 0 ≤ 6 / id Z → Bound NN (ne 0) 6 (6 / id Z) (-(52 + 2 * ↑NN) + 6 / id Z * (6 * b))
    --> z : 0 < Z  ⊢ EnergyAtLeast electrons ((electrons + 1) / 2) [(Z, !₂[0, 0, 0])] (E₀ * Z ^ 2 + b * Z)
    exact (at_Z z b).2 (h (div_pos (by norm_num) z).le)
  --> x✝ : ∃ x, 0 < ∑ p ∈ range dim, w p * x p * x p ∧ ∑ p ∈ range dim, w p * x p * ∑ q ∈ range dim, A p q * x q = t * ∑ p ∈ range dim, w p * x p * x p
  --> h : Claim b;  x : ℕ → ℝ;  x0 : 0 < ∑ p ∈ range dim, w p * x p * x p
  --> eq : ∑ p ∈ range dim, w p * x p * ∑ q ∈ range dim, A p q * x q = t * ∑ p ∈ range dim, w p * x p * x p
  --> ⊢ t ≤ shift - 6 * unit * b
  · obtain ⟨Z, h, z⟩ := (Eventually.and h (eventually_gt_atTop 0)).exists
    --> Z : ℝ;  h : EnergyAtLeast electrons ((electrons + 1) / 2) [(Z, !₂[0, 0, 0])] (E₀ * Z ^ 2 + b * Z)
    --> z : 0 < Z
    have := mul_le_mul_of_nonneg_left (upper (cc_adm F x) (by positivity) ((at_Z z b).1 h)) u0.le
    --> this : unit * (6 * b * ∫ (x_1 : Cf NN), Psi φ (cc x) x_1 ^ 2) ≤ unit * ∫ (x_1 : Cf NN), Vee x_1 * Psi φ (cc x) x_1 ^ 2
    rw [V, S, eq] at this
    --> this : unit * (6 * b * (K * ∑ p ∈ range dim, w p * x p * x p)) ≤ K * (shift * ∑ p ∈ range dim, w p * x p * x p - t * ∑ p ∈ range dim, w p * x p * x p)
    exact le_of_mul_le_mul_left (by linarith) (mul_pos K0 x0)

theorem exact_value (F : Facts) (hv : nv ≠ 0) : ∃ t, 0 < t ∧ ∑ k ∈ range degree, coef k * t ^ (k + 1) = target ∧
    ∀ b, (t < shift - 6 * unit * b → Claim b) ∧ (Claim b → t ≤ shift - 6 * unit * b) := by
  have := orth F
  --> this : Orth
  obtain ⟨C, C0, hC⟩ := weights F
  --> C : ℝ;  C0 : 0 < C;  hC : ∀ p ∈ range dim, νt (TT p) = C * w p
  obtain ⟨t, t0, root, le, ex⟩ := eigen F hv fun p h => pos_of_mul_pos_right (hC p (mem_range.2 h) ▸ νt_pos _) C0.le
  --> t : ℝ;  t0 : 0 < t;  root : ∑ k ∈ range degree, coef k * t ^ (k + 1) = target
  --> le : ∀ (x : ℕ → ℝ), ∑ p ∈ range dim, w p * x p * ∑ q ∈ range dim, A p q * x q ≤ t * ∑ p ∈ range dim, w p * x p * x p
  --> ex : ∃ x, 0 < ∑ p ∈ range dim, w p * x p * x p ∧ ∑ p ∈ range dim, w p * x p * ∑ q ∈ range dim, A p q * x q = t * ∑ p ∈ range dim, w p * x p * x p
  exact ⟨t, t0, root, fun b => ⟨(reduce F t b).1 le, (reduce F t b).2 ex⟩⟩

/-- The cheaper bound that doesn't use the secular equation. -/
theorem rough {b} (hv : nv = 0) (h : 0 < shift - 6 * unit * b) (F : Facts) : Claim b :=
  (reduce F 0 b).1 (fun x => (A_neg F x (by simp [hv])).trans_eq (zero_mul _).symm) h

end Ion
end

/-! Bracketing the root of the secular equation, in fixed-point arithmetic that the kernel does. -/
noncomputable section
namespace Ion
open Finset Numerics

def poly : List ℕ → ℝ → ℝ
  | [], _ => 0
  | c :: l, t => (c + poly l t) * t

lemma poly_mono (l) {s t : ℝ} (h : 0 ≤ s) (k : s ≤ t) : 0 ≤ poly l s ∧ poly l s ≤ poly l t := by
  induction l with
  --> ⊢ 0 ≤ poly [] s ∧ poly [] s ≤ poly [] t
  | nil => simp [poly]
  | cons c l ih =>
    --> c : ℕ;  ih : 0 ≤ poly l s ∧ poly l s ≤ poly l t
    --> ⊢ 0 ≤ poly (c :: l) s ∧ poly (c :: l) s ≤ poly (c :: l) t
    have := ih.1; have := ih.1.trans ih.2
    --> this✝ : 0 ≤ poly l s;  this : 0 ≤ poly l t
    exact ⟨by unfold poly; positivity, by unfold poly; gcongr; /-> ⊢ poly l s ≤ poly l t -/ exact ih.2⟩

/-- The list holds the coefficients from number `k` on. -/
def Lists : List ℕ → ℕ → Prop
  | [], k => degree = k
  | c :: l, k => coef k = c ∧ Lists l (k + 1)

lemma Lists.sum {l k} (h : Lists l k) (t : ℝ) :
    ∑ i ∈ range degree, coef i * t ^ (i + 1) = ∑ i ∈ range k, coef i * t ^ (i + 1) + t ^ k * poly l t := by
  induction l generalizing k with
  --> h : Lists [] k
  --> ⊢ ∑ i ∈ range degree, coef i * t ^ (i + 1) = ∑ i ∈ range k, coef i * t ^ (i + 1) + t ^ k * poly [] t
  | nil => rw [show degree = k from h]; /-> ⊢ ∑ i ∈ range k, coef i * t ^ (i + 1) = ∑ i ∈ range k, coef i * t ^ (i + 1) + t ^ k * poly [] t -/ simp [poly]
  --> c : ℕ
  --> ih : ∀ {k : ℕ}, Lists l k → ∑ i ∈ range degree, coef i * t ^ (i + 1) = ∑ i ∈ range k, coef i * t ^ (i + 1) + t ^ k * poly l t
  --> h : Lists (c :: l) k
  --> ⊢ ∑ i ∈ range degree, coef i * t ^ (i + 1) = ∑ i ∈ range k, coef i * t ^ (i + 1) + t ^ k * poly (c :: l) t
  | cons c l ih => rw [ih h.2, sum_range_succ, h.1, poly]; /-> ⊢ ∑ x ∈ range k, coef x * t ^ (x + 1) + ↑c * t ^ (k + 1) + t ^ (k + 1) * poly l t = ∑ i ∈ range k, coef i * t ^ (i + 1) + t ^ k * ((↑c + poly l t) * t) -/ ring

/-- A product with `P` binary places. It rounds down if `u = 0`, and up if `u = 1`. -/
def fmul (P u a b : ℕ) : ℕ := Nat.add (Nat.shiftRight (Nat.mul a b) P) u

def Encl (P a b : ℕ) (x : ℝ) : Prop := a ≤ x * 2 ^ P ∧ x * 2 ^ P ≤ b

lemma Encl.mul {P a b c d x y} (h : Encl P a b x) (k : Encl P c d y) : Encl P (fmul P 0 a c) (fmul P 1 b d) (x * y) := by
  have e (u a b) : fmul P u a b = a * b / 2 ^ P + u := by rw [← Nat.shiftRight_eq_div_pow]; /-> ⊢ fmul P u a b = (a * b) >>> P + u -/ rfl
  have p : x * y * 2 ^ P = x * 2 ^ P * (y * 2 ^ P) / 2 ^ P := by field_simp
  have x0 := a.cast_nonneg.trans h.1
  --> x0 : 0 ≤ x * 2 ^ P
  have y0 := c.cast_nonneg.trans k.1
  --> y0 : 0 ≤ y * 2 ^ P
  simp only [Encl, e, p, ← Nat.floor_div_eq_div (K := ℝ)]
  --> ⊢ ↑(⌊↑(a * c) / ↑(2 ^ P)⌋₊ + 0) ≤ x * 2 ^ P * (y * 2 ^ P) / 2 ^ P ∧ x * 2 ^ P * (y * 2 ^ P) / 2 ^ P ≤ ↑(⌊↑(b * d) / ↑(2 ^ P)⌋₊ + 1)
  push_cast
  --> ⊢ ↑⌊↑a * ↑c / 2 ^ P⌋₊ + 0 ≤ x * 2 ^ P * (y * 2 ^ P) / 2 ^ P ∧ x * 2 ^ P * (y * 2 ^ P) / 2 ^ P ≤ ↑⌊↑b * ↑d / 2 ^ P⌋₊ + 1
  rw [add_zero]
  --> ⊢ ↑⌊↑a * ↑c / 2 ^ P⌋₊ ≤ x * 2 ^ P * (y * 2 ^ P) / 2 ^ P ∧ …
  exact ⟨(Nat.floor_le (by positivity)).trans (div_le_div_of_nonneg_right (mul_le_mul h.1 k.1 c.cast_nonneg x0) (by positivity)),
    (div_le_div_of_nonneg_right (mul_le_mul h.2 k.2 y0 b.cast_nonneg) (by positivity)).trans (Nat.lt_floor_add_one _).le⟩

def block (P u T r : ℕ) (l : List ℕ) : ℕ → ℕ :=
  l.rec (fun p => fmul P u p r) fun c _ f p => Nat.add (Nat.mul c (fmul P u p T)) (f (fmul P u p T))

/-- Horner's rule in blocks, which share the powers of `T` (Paterson and Stockmeyer). -/
def horner (P u T : ℕ) (l : List (List ℕ)) : ℕ := l.rec 0 fun b _ r => block P u T r b (Nat.pow 2 P)

lemma horner_le (P T : ℕ) (l) : Encl P (horner P 0 T l) (horner P 1 T l) (poly l.flatten (T / 2 ^ P)) := by
  have hT : Encl P T T (T / 2 ^ P) := by simp [Encl]
  generalize (T / 2 ^ P : ℝ) = t at *
  --> t : ℝ;  hT : Encl P T T t  ⊢ Encl P (horner P 0 T l) (horner P 1 T l) (poly l.flatten t)
  induction l with
  --> ⊢ Encl P (horner P 0 T []) (horner P 1 T []) (poly [].flatten t)
  | nil => simp [horner, poly, Encl]
  | cons b l ih =>
    --> b : List ℕ;  ih : Encl P (horner P 0 T l) (horner P 1 T l) (poly l.flatten t)
    --> ⊢ Encl P (horner P 0 T (b :: l)) (horner P 1 T (b :: l)) (poly (b :: l).flatten t)
    suffices ∀ p q x, Encl P p q x →
        Encl P (block P 0 T (horner P 0 T l) b p) (block P 1 T (horner P 1 T l) b q) (x * poly (b ++ l.flatten) t) from
      one_mul (poly _ t) ▸ this (2 ^ P) (2 ^ P) 1 (by simp [Encl])
    --> ⊢ ∀ (p q : ℕ) (x : ℝ), Encl P p q x → Encl P (block P 0 T (horner P 0 T l) b p) (block P 1 T (horner P 1 T l) b q) (x * poly (b ++ l.flatten) t)
    induction b with
    --> ⊢ ∀ (p q : ℕ) (x : ℝ), Encl P p q x → Encl P (block P 0 T (horner P 0 T l) [] p) (block P 1 T (horner P 1 T l) [] q) (x * poly ([] ++ l.flatten) t)
    | nil => exact fun p q x h => h.mul ih
    | cons c b ib =>
      --> c : ℕ
      --> ib : ∀ (p q : ℕ) (x : ℝ), Encl P p q x → Encl P (block P 0 T (horner P 0 T l) b p) (block P 1 T (horner P 1 T l) b q) (x * poly (b ++ l.flatten) t)
      --> ⊢ ∀ (p q : ℕ) (x : ℝ), Encl P p q x → Encl P (block P 0 T (horner P 0 T l) (c :: b) p) (block P 1 T (horner P 1 T l) (c :: b) q) (x * poly (c :: b ++ l.flatten) t)
      intro p q x h
      --> p q : ℕ;  x : ℝ;  h : Encl P p q x
      have e (u r p) : block P u T r (c :: b) p = c * fmul P u p T + block P u T r b (fmul P u p T) := rfl
      have a := h.mul hT
      --> a : Encl P (fmul P 0 p T) (fmul P 1 q T) (x * t)
      have k := ib _ _ _ a
      --> k : Encl P (block P 0 T (horner P 0 T l) b (fmul P 0 p T)) (block P 1 T (horner P 1 T l) b (fmul P 1 q T)) (x * t * poly (b ++ l.flatten) t)
      simp only [Encl, e, List.cons_append, poly, Nat.cast_add, Nat.cast_mul]
      --> ⊢ ↑c * ↑(fmul P 0 p T) + ↑(block P 0 T (horner P 0 T l) b (fmul P 0 p T)) ≤ x * ((↑c + poly (b ++ l.flatten) t) * t) * 2 ^ P ∧ x * ((↑c + poly (b ++ l.flatten) t) * t) * 2 ^ P ≤ ↑c * ↑(fmul P 1 q T) + ↑(block P 1 T (horner P 1 T l) b (fmul P 1 q T))
      exact ⟨by linarith [k.1, mul_le_mul_of_nonneg_left a.1 c.cast_nonneg],
        by linarith [k.2, mul_le_mul_of_nonneg_left a.2 c.cast_nonneg]⟩

lemma sci (m e : ℕ) : (OfScientific.ofScientific m true e : ℝ) = m / 10 ^ e := by
  rw [← Rat.cast_ofScientific]
  show ((Rat.ofScientific m true e : ℚ) : ℝ) = _
  rw [Rat.ofScientific_true_def, Rat.mkRat_eq_div]; push_cast; rfl

def place (S U P m e : ℕ) : ℕ :=
  Nat.div (Nat.mul (Nat.sub (Nat.mul S (Nat.pow 10 e)) (Nat.mul (Nat.mul 6 U) m)) (Nat.pow 2 P)) (Nat.pow 10 e)

lemma place_eq (S U P m e : ℕ) : place S U P m e = ⌊(S - 6 * U * (m / 10 ^ e) : ℝ) * 2 ^ P⌋₊ := by
  show (S * 10 ^ e - 6 * U * m) * 2 ^ P / 10 ^ e = _
  --> ⊢ (S * 10 ^ e - 6 * U * m) * 2 ^ P / 10 ^ e = ⌊(↑S - 6 * ↑U * (↑m / 10 ^ e)) * 2 ^ P⌋₊
  rw [Nat.sub_mul, ← Nat.floor_natCast (R := ℝ) (S * _ * _), ← Nat.floor_sub_natCast, ← Nat.floor_div_natCast]
  --> ⊢ ⌊(↑(S * 10 ^ e * 2 ^ P) - ↑(6 * U * m * 2 ^ P)) / ↑(10 ^ e)⌋₊ = ⌊(↑S - 6 * ↑U * (↑m / 10 ^ e)) * 2 ^ P⌋₊
  congr 1; push_cast; /-> ⊢ (↑S * 10 ^ e * 2 ^ P - 6 * ↑U * ↑m * 2 ^ P) / 10 ^ e = (↑S - 6 * ↑U * (↑m / 10 ^ e)) * 2 ^ P -/ field_simp

/-- The numbers of `numerics.py`, as natural numbers. -/
structure Given (S U C : ℕ) (l : List (List ℕ)) : Prop where
  hv : nv ≠ 0
  hS : shift = S
  hU : unit = U
  hC : target = C
  hl : Lists l.flatten 0

theorem below {S U C l} (G : Given S U C l) (P) {m e}
    (h : Nat.ble (horner P 0 (place S U P m e) l) (Nat.mul C (Nat.pow 2 P)) = false) (F : Facts) :
    Claim (OfScientific.ofScientific m true e) := by
  obtain ⟨t, t0, r, k⟩ := exact_value F G.hv
  --> t : ℝ;  t0 : 0 < t;  r : ∑ k ∈ range degree, coef k * t ^ (k + 1) = target
  --> k : ∀ (b : ℝ), (t < shift - 6 * unit * b → Claim b) ∧ (Claim b → t ≤ shift - 6 * unit * b)
  refine (k _).1 (not_le.1 fun n => ?_)
  --> n : shift - 6 * unit * OfScientific.ofScientific m true e ≤ t  ⊢ False
  simp only [G.hl.sum, G.hC, range_zero, sum_empty, zero_add, pow_zero, one_mul] at r
  --> r : poly l.flatten t = ↑C
  rw [sci, G.hS, G.hU] at n
  --> n : ↑S - 6 * ↑U * (↑m / 10 ^ e) ≤ t
  have : (place S U P m e : ℝ) / 2 ^ P ≤ t := by
    rw [place_eq, div_le_iff₀ (by positivity)]
    --> ⊢ ↑⌊(↑S - 6 * ↑U * (↑m / 10 ^ e)) * 2 ^ P⌋₊ ≤ t * 2 ^ P
    exact le_trans (by gcongr) (Nat.floor_le (by positivity))
  have := (horner_le P _ l).1.trans (mul_le_mul_of_nonneg_right (poly_mono l.flatten (by positivity) this).2 (by positivity))
  --> this : ↑(horner P 0 (place S U P m e) l) ≤ poly l.flatten t * 2 ^ P
  rw [r] at this
  --> this : ↑(horner P 0 (place S U P m e) l) ≤ ↑C * 2 ^ P
  exact Bool.false_ne_true (h.symm.trans (Nat.ble_eq_true_of_le (show _ ≤ C * 2 ^ P by exact_mod_cast this)))

theorem above {S U C l} (G : Given S U C l) (P) {m e}
    (h : Nat.ble (Nat.mul C (Nat.pow 2 P)) (horner P 1 (Nat.add (place S U P m e) 1) l) = false) (F : Facts) :
    ¬Claim (OfScientific.ofScientific m true e) := fun n => by
  --> ⊢ False
  obtain ⟨t, t0, r, k⟩ := exact_value F G.hv
  --> t : ℝ;  t0 : 0 < t;  r : ∑ k ∈ range degree, coef k * t ^ (k + 1) = target
  --> k : ∀ (b : ℝ), (t < shift - 6 * unit * b → Claim b) ∧ (Claim b → t ≤ shift - 6 * unit * b)
  replace n := (k _).2 n
  --> n : t ≤ shift - 6 * unit * OfScientific.ofScientific m true e
  simp only [G.hl.sum, G.hC, range_zero, sum_empty, zero_add, pow_zero, one_mul] at r
  --> r : poly l.flatten t = ↑C
  rw [sci, G.hS, G.hU] at n
  --> n : t ≤ ↑S - 6 * ↑U * (↑m / 10 ^ e)
  have : t ≤ (place S U P m e + 1 : ℕ) / 2 ^ P := by
    rw [place_eq, le_div_iff₀ (by positivity), Nat.cast_succ]
    --> ⊢ t * 2 ^ P ≤ ↑⌊(↑S - 6 * ↑U * (↑m / 10 ^ e)) * 2 ^ P⌋₊ + 1
    exact le_trans (by gcongr) (Nat.lt_floor_add_one _).le
  have := (mul_le_mul_of_nonneg_right (poly_mono l.flatten t0.le this).2 (by positivity)).trans (horner_le P _ l).2
  --> this : poly l.flatten t * 2 ^ P ≤ ↑(horner P 1 (place S U P m e + 1) l)
  rw [r] at this
  --> this : ↑C * 2 ^ P ≤ ↑(horner P 1 (place S U P m e + 1) l)
  exact Bool.false_ne_true (h.symm.trans (Nat.ble_eq_true_of_le (show C * 2 ^ P ≤ _ by exact_mod_cast this)))

theorem between {S U C l} (G : Given S U C l) (P) {m e m' e'}
    (h : Nat.ble (horner P 0 (place S U P m e) l) (Nat.mul C (Nat.pow 2 P)) = false)
    (h' : Nat.ble (Nat.mul C (Nat.pow 2 P)) (horner P 1 (Nat.add (place S U P m' e') 1) l) = false) (F : Facts) :
    Claim (OfScientific.ofScientific m true e) ∧ ¬Claim (OfScientific.ofScientific m' true e') :=
  ⟨below G P h F, above G P h' F⟩

end Ion
end

def Ion.coefs : List (List ℕ) := [
  [309536324382681516115131…(102 characters)… (a table of numbers)

theorem Ion.given : Ion.Given 9371528206368823296 122472000000000000
    956057415563671818942277…(275 characters) Ion.coefs :=
  ⟨by decide, rfl, rfl, rfl, rfl, rfl, rfl, rfl, rfl, rfl, rfl, rfl, rfl, rfl, rfl, rfl, rfl, rfl, rfl, Nat.cast_one.symm, rfl⟩

theorem main : Facts → Claim (12.753251596763357394421698…(1000000 characters)) ∧ ¬Claim (12.753251596763357394421698…(1000000 characters)) :=
  Ion.between Ion.given 3322056 (by decide +kernel) (by decide +kernel)
```
